# One negative kaon, one antiproton and three deuterons: contact: bounds proved in Lean

## Problem

I want rigorous lower and upper bounds on the contact density, the mean of δ³(r) in bohr⁻³, where r is the separation of the antiproton and any one deuteron, in the ground state of one negative kaon, one antiproton and three deuterons. The Hamiltonian is the nonrelativistic Coulomb one for point charges, with no other interaction. All the particles move, and the Lean file below gives their masses in electron masses. Each deuteron is a boson of spin 1. Any total spin is allowed: the file shares identical particles evenly among their spin projections, which loses no energy level.

## Result

The exact value is between 0 and 1209200003.

## The claim in Lean 4

```lean
import Mathlib

open MeasureTheory

abbrev Space := EuclideanSpace ℝ (Fin 3)

/-- `N` quantum particles: their masses, their potential energy, and a condition on their wave function. -/
structure Particles (N : ℕ) where
  mass : Fin N → ℝ
  potential : (Fin N → Space) → ℝ
  Allowed : ((Fin N → Space) → ℝ) → Prop

def Particles.IsState {N : ℕ} (S : Particles N) (ψ : (Fin N → Space) → ℝ) : Prop :=
  ContDiff ℝ (⊤ : ℕ∞) ψ ∧ HasCompactSupport ψ ∧ S.Allowed ψ ∧ ∫ x, ψ x ^ 2 = 1

noncomputable def kinetic {N : ℕ} (mass : Fin N → ℝ) (ψ : (Fin N → Space) → ℝ)
    (x : Fin N → Space) : ℝ :=
  ∑ i, ∑ k, fderiv ℝ ψ x (Pi.single i (EuclideanSpace.single k 1)) ^ 2 / (2 * mass i)

noncomputable def Particles.energy {N : ℕ} (S : Particles N) (ψ : (Fin N → Space) → ℝ) : ℝ :=
  ∫ x, (kinetic S.mass ψ x + S.potential x * ψ x ^ 2)

noncomputable def Particles.groundEnergy {N : ℕ} (S : Particles N) : ℝ :=
  sInf (S.energy '' {ψ | S.IsState ψ})

/-- The Pauli principle for electrons, of which the first `up` have spin up and the rest spin down. -/
def Pauli {N : ℕ} (up : ℕ) (ψ : (Fin N → Space) → ℝ) : Prop :=
  ∀ i j : Fin N, i ≠ j → (i.val < up ↔ j.val < up) → ∀ x, ψ (x ∘ Equiv.swap i j) = -ψ x

/-- The Coulomb energy of electrons at `x`, among nuclei given as (charge, position). -/
noncomputable def coulomb {N : ℕ} (nuclei : List (ℝ × Space)) (x : Fin N → Space) : ℝ :=
  ∑ i, ((∑ j ∈ Finset.Iio i, 1 / ‖x i - x j‖) - (nuclei.map fun n => n.1 / ‖x i - n.2‖).sum)

/-- The Coulomb repulsion of the nuclei, with each pair counted once. -/
noncomputable def nuclearRepulsion : List (ℝ × Space) → ℝ
  | [] => 0
  | n :: rest => (rest.map fun m => n.1 * m.1 / ‖n.2 - m.2‖).sum + nuclearRepulsion rest

/-- `N` electrons, `up` of them with spin up, among fixed nuclei. -/
noncomputable def molecule (N up : ℕ) (nuclei : List (ℝ × Space)) : Particles N where
  mass _ := 1
  potential x := coulomb nuclei x + nuclearRepulsion nuclei
  Allowed := Pauli up

/-- The same particles, with a further condition on their wave function. -/
def Particles.restrict {N : ℕ} (S : Particles N) (P : ((Fin N → Space) → ℝ) → Prop) : Particles N :=
  { S with Allowed := fun ψ => S.Allowed ψ ∧ P ψ }

/-- The same particles, with `V` added to their potential energy. -/
def Particles.perturb {N : ℕ} (S : Particles N) (V : (Fin N → Space) → ℝ) : Particles N :=
  { S with potential := fun x => S.potential x + V x }

/-- The energy levels, by the min-max principle. They are counted from 0, with multiplicity. -/
noncomputable def Particles.level {N : ℕ} (S : Particles N) (k : ℕ) : ℝ :=
  sInf {E | ∃ ψ : Fin (k + 1) → (Fin N → Space) → ℝ, ∀ c : Fin (k + 1) → ℝ, ∑ a, c a ^ 2 = 1 →
    S.IsState (∑ a, c a • ψ a) ∧ S.energy (∑ a, c a • ψ a) ≤ E}

noncomputable def mean {N : ℕ} (f ψ : (Fin N → Space) → ℝ) : ℝ :=
  ∫ x, f x * ψ x ^ 2

/-- The value of `A` in the ground state, or its least value if there are several: the lower limit of
`A ψ` as the energy of `ψ` tends to the lowest. -/
noncomputable def Particles.groundValue {N : ℕ} (S : Particles N) (A : ((Fin N → Space) → ℝ) → ℝ) : ℝ :=
  sSup {a | ∃ ε > 0, ∀ ψ, S.IsState ψ → S.energy ψ ≤ S.groundEnergy + ε → a ≤ A ψ}

/-- Moving point charges, among any fixed nuclei. Particles with the same label are identical and have
the same spin projection. They are bosons if that label is in `bosons`, and otherwise fermions. -/
noncomputable def moving (N : ℕ) (mass charge : Fin N → ℝ) (label : Fin N → ℕ) (bosons : List ℕ)
    (fixed : List (ℝ × Space)) : Particles N where
  mass := mass
  potential x := (∑ i, ((∑ j ∈ Finset.Iio i, charge i * charge j / ‖x i - x j‖) +
    (fixed.map fun n => charge i * n.1 / ‖x i - n.2‖).sum)) + nuclearRepulsion fixed
  Allowed ψ := ∀ i j, i ≠ j → label i = label j →
    ∀ x, ψ (x ∘ Equiv.swap i j) = if label i ∈ bosons then ψ x else -ψ x

/-- The mean of δ³(xᵢ - xⱼ) in the ground state, as the limit of ever narrower normalised Gaussians. -/
noncomputable def Particles.pairContact {N : ℕ} (S : Particles N) (i j : Fin N) : ℝ :=
  Filter.limsup (fun a : ℝ => S.groundValue (mean fun x =>
    Real.sqrt (a / Real.pi) ^ 3 * Real.exp (-a * ‖x i - x j‖ ^ 2))) Filter.atTop

noncomputable def particles : Particles 5 :=
  moving 5
    (mass := ![966.1, 1836.15267, 3670.48297, 3670.48297, 3670.48297])
    (charge := ![-1, -1, 1, 1, 1])
    (label := ![0, 1, 2, 3, 4])
    (bosons := []) (fixed := [])

noncomputable def quantity : ℝ :=
  particles.pairContact 1 4

def Claim (bound : ℝ) : Prop :=
  bound ≤ quantity
```

## Numerical facts

These assertions were checked in ball arithmetic. The proof assumes them, as the proposition `Facts` about exact real numbers, with their definitions in the namespace `Numerics`. A body of `...` stands for an array in the certificate.

```python
# Left out here: 46 repetitive lines, which define qm_avg_inv, qm_avg_inv_sq, qm_avg_sq_div, qm_avg_inv_inv, qm_eliminate, qm_cell, qm_below_gaussian, qm_below_shell, qm_below_soft, qm_below_power, qm_below_poles.

def cd(j: Nat, i: Nat) -> Real: ...
def cn() -> Nat: ...
def hn() -> Nat: ...
def cA(j: Nat, k: Nat) -> Real:
    return 9*cd(j,2)/4 - 9*cd(j,4)**2 if k == 0 else 3*cd(j,0)*cd(j,1)/2 - 3*cd(j,0)/2 - 3*cd(j,2) + 12*cd(j,4)**2 - 18*cd(j,4)*cd(j,5) + 6*cd(j,4) if k == 1 else -cd(j,0)*cd(j,1) + cd(j,0) + 3*cd(j,2)/4 - cd(j,3) - 3*cd(j,4)**2 + 24*cd(j,4)*cd(j,5) - 18*cd(j,4)*cd(j,6) - 4*cd(j,4) - 9*cd(j,5)**2 + 3*cd(j,5) if k == 2 else -6*cd(j,4)*cd(j,5) + 24*cd(j,4)*cd(j,6) - 18*cd(j,4)*cd(j,7) + 12*cd(j,5)**2 - 18*cd(j,5)*cd(j,6) if k == 3 else -6*cd(j,4)*cd(j,6) + 24*cd(j,4)*cd(j,7) - 18*cd(j,4)*cd(j,8) - 3*cd(j,5)**2 + 24*cd(j,5)*cd(j,6) - 18*cd(j,5)*cd(j,7) - cd(j,5) - 9*cd(j,6)**2 + 4*cd(j,6) - 3*cd(j,7) if k == 4 else -6*cd(j,4)*cd(j,7) + 24*cd(j,4)*cd(j,8) - 18*cd(j,4)*cd(j,9) - 6*cd(j,5)*cd(j,6) + 24*cd(j,5)*cd(j,7) - 18*cd(j,5)*cd(j,8) + 12*cd(j,6)**2 - 18*cd(j,6)*cd(j,7) - 2*cd(j,6) + 8*cd(j,7) - 6*cd(j,8) if k == 5 else -6*cd(j,4)*cd(j,8) + 24*cd(j,4)*cd(j,9) - 6*cd(j,5)*cd(j,7) + 24*cd(j,5)*cd(j,8) - 18*cd(j,5)*cd(j,9) - 3*cd(j,6)**2 + 24*cd(j,6)*cd(j,7) - 18*cd(j,6)*cd(j,8) - 9*cd(j,7)**2 - 3*cd(j,7) + 12*cd(j,8) - 9*cd(j,9) if k == 6 else -6*cd(j,4)*cd(j,9) - 6*cd(j,5)*cd(j,8) + 24*cd(j,5)*cd(j,9) - 6*cd(j,6)*cd(j,7) + 24*cd(j,6)*cd(j,8) - 18*cd(j,6)*cd(j,9) + 12*cd(j,7)**2 - 18*cd(j,7)*cd(j,8) - 4*cd(j,8) + 16*cd(j,9) if k == 7 else -6*cd(j,5)*cd(j,9) - 6*cd(j,6)*cd(j,8) + 24*cd(j,6)*cd(j,9) - 3*cd(j,7)**2 + 24*cd(j,7)*cd(j,8) - 18*cd(j,7)*cd(j,9) - 9*cd(j,8)**2 - 5*cd(j,9) if k == 8 else -6*cd(j,6)*cd(j,9) - 6*cd(j,7)*cd(j,8) + 24*cd(j,7)*cd(j,9) + 12*cd(j,8)**2 - 18*cd(j,8)*cd(j,9) if k == 9 else -6*cd(j,7)*cd(j,9) - 3*cd(j,8)**2 + 24*cd(j,8)*cd(j,9) - 9*cd(j,9)**2 if k == 10 else -6*cd(j,8)*cd(j,9) + 12*cd(j,9)**2 if k == 11 else -3*cd(j,9)**2 if k == 12 else 0
@table(cn(),13)
def tcA(j: Nat, k: Nat) -> Real:
    return cA(j,k+(2 if j==hn() else 0))
def cB(j: Nat, k: Nat) -> Real:
    return -cd(j,10)**2 + cd(j,11) + cd(j,2)/4 + cd(j,3) if k == 0 else cd(j,0)*cd(j,1)/2 + cd(j,0)/2 - 2*cd(j,10)*cd(j,11) - 2*cd(j,10) + 2*cd(j,12) if k == 1 else cd(j,10)**2 - 2*cd(j,10)*cd(j,12) - cd(j,11)**2 - 3*cd(j,11) + 3*cd(j,13) - cd(j,2)/4 if k == 2 else 2*cd(j,10)*cd(j,11) - 2*cd(j,10)*cd(j,13) - 2*cd(j,11)*cd(j,12) - 4*cd(j,12) + 4*cd(j,14) if k == 3 else 2*cd(j,10)*cd(j,12) - 2*cd(j,10)*cd(j,14) + cd(j,11)**2 - 2*cd(j,11)*cd(j,13) - cd(j,12)**2 - 5*cd(j,13) + 5*cd(j,15) if k == 4 else 2*cd(j,10)*cd(j,13) - 2*cd(j,10)*cd(j,15) + 2*cd(j,11)*cd(j,12) - 2*cd(j,11)*cd(j,14) - 2*cd(j,12)*cd(j,13) - 6*cd(j,14) + 6*cd(j,16) if k == 5 else 2*cd(j,10)*cd(j,14) - 2*cd(j,10)*cd(j,16) + 2*cd(j,11)*cd(j,13) - 2*cd(j,11)*cd(j,15) + cd(j,12)**2 - 2*cd(j,12)*cd(j,14) - cd(j,13)**2 - 7*cd(j,15) + 7*cd(j,17) if k == 6 else 2*cd(j,10)*cd(j,15) - 2*cd(j,10)*cd(j,17) + 2*cd(j,11)*cd(j,14) - 2*cd(j,11)*cd(j,16) + 2*cd(j,12)*cd(j,13) - 2*cd(j,12)*cd(j,15) - 2*cd(j,13)*cd(j,14) - 8*cd(j,16) if k == 7 else 2*cd(j,10)*cd(j,16) + 2*cd(j,11)*cd(j,15) - 2*cd(j,11)*cd(j,17) + 2*cd(j,12)*cd(j,14) - 2*cd(j,12)*cd(j,16) + cd(j,13)**2 - 2*cd(j,13)*cd(j,15) - cd(j,14)**2 - 9*cd(j,17) if k == 8 else 2*cd(j,10)*cd(j,17) + 2*cd(j,11)*cd(j,16) + 2*cd(j,12)*cd(j,15) - 2*cd(j,12)*cd(j,17) + 2*cd(j,13)*cd(j,14) - 2*cd(j,13)*cd(j,16) - 2*cd(j,14)*cd(j,15) if k == 9 else 2*cd(j,11)*cd(j,17) + 2*cd(j,12)*cd(j,16) + 2*cd(j,13)*cd(j,15) - 2*cd(j,13)*cd(j,17) + cd(j,14)**2 - 2*cd(j,14)*cd(j,16) - cd(j,15)**2 if k == 10 else 2*cd(j,12)*cd(j,17) + 2*cd(j,13)*cd(j,16) + 2*cd(j,14)*cd(j,15) - 2*cd(j,14)*cd(j,17) - 2*cd(j,15)*cd(j,16) if k == 11 else 2*cd(j,13)*cd(j,17) + 2*cd(j,14)*cd(j,16) + cd(j,15)**2 - 2*cd(j,15)*cd(j,17) - cd(j,16)**2 if k == 12 else 2*cd(j,14)*cd(j,17) + 2*cd(j,15)*cd(j,16) - 2*cd(j,16)*cd(j,17) if k == 13 else 2*cd(j,15)*cd(j,17) + cd(j,16)**2 - cd(j,17)**2 if k == 14 else 2*cd(j,16)*cd(j,17) if k == 15 else cd(j,17)**2 if k == 16 else 0
@table(cn(),17)
def tcB(j: Nat, k: Nat) -> Real:
    return cB(j,k)
@table(cn(),17)
def tcC(j: Nat, k: Nat) -> Real:
    return cB(j,k)*(-1)**k
@table(20001,17)
def pw(i: Nat, k: Nat) -> Real:
    return (i/20000)**k
assert all(0 <= sum(min(tcA(j,k)*pw(i,k),tcA(j,k)*pw(i+1,k)) for k in range(13)) for j in range(cn()) for i in range(20000))
assert all(0 <= sum(min(tcB(j,k)*pw(i,k),tcB(j,k)*pw(i+1,k)) for k in range(17)) for j in range(cn()) for i in range(20000))
assert all(0 <= sum(min(tcC(j,k)*pw(i,k),tcC(j,k)*pw(i+1,k)) for k in range(17)) for j in range(cn()) for i in range(20000))
assert cA(hn(),0)==0
assert cA(hn(),1)==0

def gA(a: Nat, i: Nat, j: Nat) -> Real: ...
def gc(a: Nat) -> Real: ...
def gn() -> Nat: ...
def EU() -> Real: ...
def ms(i: Nat) -> Real:
    return 966.1 if i == 0 else 1836.15267 if i == 1 else 3670.48297
def ch(i: Nat) -> Real:
    return -1 if i < 2 else real(1)
def elem(a: Nat, b: Nat) -> Real:
    @table(5,5)
    def A0(i: Nat, j: Nat) -> Real:
        return gA(a,i,j)+gA(b,i,j)
    @table(5,5)
    def A1(i: Nat, j: Nat) -> Real:
        return qm_eliminate(0,i,j,A0(i,j),A0(i,0),A0(0,j),A0(0,0))
    @table(5,5)
    def A2(i: Nat, j: Nat) -> Real:
        return qm_eliminate(1,i,j,A1(i,j),A1(i,1),A1(1,j),A1(1,1))
    @table(5,5)
    def A3(i: Nat, j: Nat) -> Real:
        return qm_eliminate(2,i,j,A2(i,j),A2(i,2),A2(2,j),A2(2,2))
    @table(5,5)
    def A4(i: Nat, j: Nat) -> Real:
        return qm_eliminate(3,i,j,A3(i,j),A3(i,3),A3(3,j),A3(3,3))
    @table(5,5)
    def A5(i: Nat, j: Nat) -> Real:
        return qm_eliminate(4,i,j,A4(i,j),A4(i,4),A4(4,j),A4(4,4))
    return sqrt(pi**5/(A0(0,0)*A1(1,1)*A2(2,2)*A3(3,3)*A4(4,4)))**3*(sum(3*sum(gA(a,i,j)*sum(A5(j,l)*gA(b,i,l) for l in range(5)) for j in range(5))/ms(i) for i in range(5))+sum(ch(i)*ch(j)*qm_avg_inv(A5(i,i)-A5(i,j)-A5(j,i)+A5(j,j),0) if j < i else 0 for i in range(5) for j in range(5))-EU())
assert all(gA(a,i,j)==gA(a,j,i) for a in range(gn()) for i in range(5) for j in range(5))
assert all(psd(5,lambda i,j: gA(a,i,j)-(0.0001 if i==j else 0)) for a in range(gn()))
assert sum(gc(a)*elem(a,b)*gc(b) for a in range(gn()) for b in range(gn()))<0

def hx(j: Nat) -> Real: ...
def bv(j: Nat, p: Nat, i: Nat) -> Real: ...
def bc(j: Nat, p: Nat) -> Real: ...
def be(j: Nat, p: Nat) -> Real: ...
def bi(j: Nat, p: Nat) -> Nat: ...
def bn() -> Nat: ...
def bh() -> Real: ...
assert 0<hn() and hn()<=cn() and hx(0)==1 and 40<=hx(hn())
assert all(0<cd(j,0) and cd(j,1)==-1 and hx(j+1)<=cd(j,0) and cd(j,2)/cd(j,0)<=1+0.3016*hx(j) for j in range(hn()))
assert all(bi(j,p)<cn() and 0<cd(bi(j,p),0) and cd(bi(j,p),1)==1 and (real(j)+1)*bh()/cd(bi(j,p),0)<=bc(j,p) and 0<=be(j,p) and cd(bi(j,p),2)<=be(j,p)*(cd(bi(j,p),0)*(j*bh())) for j in range(bn()) for p in range(3))
assert all(0<bc(j,3) and 0.3016/bc(j,3)<=be(j,3) and bv(j,0,0)-bv(j,0,4)==1 and bv(j,1,2)-bv(j,1,1)==1 and bv(j,2,3)-bv(j,2,1)==1 and bv(j,3,0)-bv(j,3,2)==1 and bv(j,3,3)==bv(j,3,2) for j in range(bn()))
assert all(bv(j,p,1)==bv(j,p,4) for j in range(bn()) for p in range(4))
assert all(psd(4,lambda a,b: (1/(2*(5506.63564 if a==1 else ms(a))) if a==b else 0)-sum(bc(j,p)*bv(j,p,a)*bv(j,p,b) for p in range(4))) for j in range(bn()))

def nq() -> Nat: ...
def kp(i: Nat) -> Nat: ...
def kd(i: Nat) -> Real: ...
@table(14)
def kc(i: Nat) -> Real:
    return kd(i)/(bn()*bh())**kp(i)
def khi(l: Real, u: Real) -> Real:
    return sum(max(kc(i)*l**(kp(i)+1),kc(i)*u**(kp(i)+1)) for i in range(14))
def klo(l: Real, u: Real) -> Real:
    return sum(min(kc(i)*l**(kp(i)+1),kc(i)*u**(kp(i)+1)) for i in range(14))
def dlo(l: Real, u: Real) -> Real:
    return sum(min(kc(i)*(real(kp(i))+3)*l**kp(i),kc(i)*(real(kp(i))+3)*u**kp(i)) for i in range(14))
mun = 1836.15267*3670.48297/5506.63564
def LL(r: Real) -> Real:
    return mun*r+sum(kc(i)/(real(kp(i))+2)*r**(kp(i)+2) for i in range(14))
def gp(j: Nat, i: Nat) -> Real:
    return j*bh()+i*(bh()/400)
dh = bn()*bh()/nq()
assert 0<bh() and 0<bn()
assert all(0<=mun+klo(gp(j,i),gp(j,i+1)) and sum(be(j,p) for p in range(4))<=-EU()-((mun+khi(gp(j,i),gp(j,i+1)))**2-dlo(gp(j,i),gp(j,i+1)))/(2*mun) for j in range(bn()) for i in range(400))
NN = sum(dh*((i*dh)**2*exp(-2*LL((real(i)+1)*dh))) for i in range(nq()))
assert 1/(4*pi)<1209200000*NN
assert 0<nq()
```

The certificate's arrays, by value or by size: gA: 960 × 5 × 5; gc: 960; gn = 960; EU = -1114.6277029400183; cd: 1831 × 18; cn = 1831; hn = 330; hx: 331; bv: 1000 × 4 × 5; bc: 1000 × 4; be: 1000 × 4; bi: 1000 × 3; bn = 820; bh = 1.7975031047780902e-06; kp = [0, 1, 2, 3, 4, 6, 8, 11, 15, 20, 28, 40, 60, 99]; kd: 14; nq = 2000000.

## Proof

Comments that start with `-->` or `/->` are Lean's own output: what is new in the first goal and its hypotheses before the next tactic, apart from very long entries. In them, … is a subterm that hasn't changed since that goal or hypothesis was last shown.

```lean
-- Left out here: 1023 repetitive declarations (Config, unit, unitOf, …, minorant_poles).
section
noncomputable section
open QM MeasureTheory Finset Numerics
def nv (y : Space) (k : Fin 3) : ℝ := y k / ‖y‖
@[fun_prop] lemma nv_slow (k) : Slow fun y => nv y k := by
  refine .of_bounded (by unfold nv; fun_prop) 1 fun y => ?_
  rw [nv,abs_div,abs_norm]
  exact div_le_one_of_le₀ (PiLp.norm_apply_le y k) (norm_nonneg _)
lemma nsq (y : Space) : ‖y‖^2 = y 0^2+y 1^2+y 2^2 := by
  simp [EuclideanSpace.norm_sq_eq,Fin.sum_univ_three]
lemma nv_sq {y : Space} (h : y ≠ 0) : nv y 0^2+nv y 1^2+nv y 2^2=1 := by
  have := norm_pos_iff.2 h
  unfold nv; field_simp; rw [nsq]
lemma wd_trial {v : Space} {f g w : Space → ℝ} (h : WeakDeriv v f g) (hw : Trial w) :
    Integrable (fun x => f x*pd v w x+g x*w x) ∧ ∫ x, (f x*pd v w x+g x*w x) = 0 := by
  obtain ⟨W,a⟩ := hw.exists_approximates
  --> W : ℕ → Space → ℝ;  a : Approximates W w
  have h1 := h.weight
  --> h1 : Weight f
  have h2 := h.weight'
  --> h2 : Weight g
  refine ⟨by fun_prop,?_⟩
  --> ⊢ ∫ (x : Space), f x * pd v w x + g x * w x = 0
  rw [integral_add (by fun_prop) (by fun_prop)]
  --> ⊢ (∫ (a : Space), f a * pd v w a) + ∫ (a : Space), g a * w a = 0
  refine tendsto_nhds_unique (((a.slope v).integral_mul h1).add (a.value.integral_mul h2)) ?_
  --> ⊢ Filter.Tendsto (fun x => (∫ (x_1 : Space), f x_1 * pd v (W x) x_1) + ∫ (x_1 : Space), g x_1 * W x x_1) Filter.atTop (nhds 0)
  simp [h.by_parts _ (a.test _)]
def Nul (f : Space → ℝ) : Prop := Integrable f ∧ ∫ x, f x = 0
lemma Nul.le {f g h : Space → ℝ} (a : Nul f) (b : Nul g) (c : Integrable h) (d : ∀ᵐ x, f x+g x ≤ h x) : 0 ≤ ∫ x, h x := by
  have := integral_mono_ae (a.1.add b.1) c d
  --> this : ∫ (x : Space), (f + g) x ≤ ∫ (x : Space), h x
  simpa [integral_add a.1 b.1,a.2,b.2] using this
lemma nul_rad (A : Space) {G D : ℝ → ℝ} (R : ℝ) (hc : Continuous G)
    (hd : ∀ r > 0, r ≠ R → HasDerivAt G (D r-2*(G r/r)) r)
    (h1 : Slow G) (h2 : Weight fun y : Space => D ‖y-A‖) {w : Space → ℝ} (hw : Trial w) :
    Nul fun y => D ‖y-A‖*w y+G ‖y-A‖*∑ k, nv (y-A) k*pd (unit k) w y := by
  have h3 : Weight fun y : Space => G ‖y-A‖/‖y-A‖ := by fun_prop
  have H k := wd_trial (WeakDeriv.radial A (Set.countable_singleton R) hc.continuousOn hd h3 (h2.sub (h3.const_mul 2)) k) hw
  have key {f : Fin 3 → Space → ℝ} {g} (a : ∀ k, Nul (f k)) (b : (fun x => ∑ k, f k x) =ᵐ[volume] g) : Nul g := by
    refine ⟨(integrable_finsetSum _ fun k _ => (a k).1).congr b,?_⟩
    --> ⊢ ∫ (x : Space), g x = 0
    rw [← integral_congr_ae b,integral_finsetSum _ fun k _ => (a k).1]
    --> ⊢ ∑ i, ∫ (a : Space), f i a = 0
    simp [(a _).2]
  refine key H ?_
  --> ⊢ (fun x => ∑ k, (G ‖x - A‖ / ‖x - A‖ * (x - A).ofLp k * pd (unit k) w x + (G ‖x - A‖ / ‖x - A‖ + (D ‖x - A‖ - 2 * (G ‖x - A‖ / ‖x - A‖) - G ‖x - A‖ / ‖x - A‖) * ((x - A).ofLp k / ‖x - A‖) ^ 2) * w x)) =ᵐ[volume] …
  filter_upwards [volume.ae_ne A] with y hy
  --> y : Space;  hy : y ≠ A
  --> ⊢ ∑ k, (G ‖y - A‖ / ‖y - A‖ * (y - A).ofLp k * pd (unit k) w y + (G ‖y - A‖ / ‖y - A‖ + (D ‖y - A‖ - 2 * (G ‖y - A‖ / ‖y - A‖) - G ‖y - A‖ / ‖y - A‖) * ((y - A).ofLp k / ‖y - A‖) ^ 2) * w y) = …
  have := nv_sq (sub_ne_zero.2 hy)
  --> this : nv (y - A) 0 ^ 2 + nv (y - A) 1 ^ 2 + nv (y - A) 2 ^ 2 = 1
  simp only [nv,Fin.sum_univ_three] at this ⊢
  --> this : ((y - A).ofLp 0 / ‖y - A‖) ^ 2 + ((y - A).ofLp 1 / ‖y - A‖) ^ 2 + ((y - A).ofLp 2 / ‖y - A‖) ^ 2 = 1
  --> ⊢ (long)
  linear_combination (D ‖y-A‖-3*G ‖y-A‖/‖y-A‖)*w y*this
lemma nul_one (A : Space) {w : Space → ℝ} (hw : Trial w) :
    Nul fun y => 2/‖y-A‖*w y+1*∑ k, nv (y-A) k*pd (unit k) w y :=
  nul_rad A (G := fun _ => 1) (D := fun r => 2/r) 0 continuous_const (fun r _ _ => (hasDerivAt_const r (1:ℝ)).congr_deriv (by ring)) (by fun_prop) (by fun_prop) hw
def TC (c σ e R : ℝ) : Prop := ∀ A B : Space, ‖A-B‖=R → ∀ u : Space → ℝ, Test u →
  0 ≤ ∫ y, (c*gradSq u y+(σ/‖y-B‖-1/‖y-A‖+e)*u y^2)
lemma TC.mono {c σ e R c' e'} (h : TC c σ e R) (a : c ≤ c') (b : e ≤ e') : TC c' σ e' R := by
  intro A B r u hu
  --> A B : Space;  r : ‖A - B‖ = R;  u : Space → ℝ;  hu : Test u
  --> ⊢ 0 ≤ ∫ (y : Space), c' * gradSq u y + (σ / ‖y - B‖ - 1 / ‖y - A‖ + e') * u y ^ 2
  refine (h A B r u hu).trans (integral_mono (by fun_prop) (by fun_prop) fun y => ?_)
  --> y : Space  ⊢ c * gradSq u y + (σ / ‖y - B‖ - 1 / ‖y - A‖ + e) * u y ^ 2 ≤ …
  have : 0 ≤ gradSq u y := by unfold gradSq; /-> ⊢ 0 ≤ ∑ k, pd (unit k) u y ^ 2 -/ positivity
  dsimp only; gcongr
lemma tc_small {c : ℝ} (hc : 0<c) (R) : TC c (-1) (1/c) R := by
  intro A B _ u hu
  --> A B : Space;  a✝ : ‖A - B‖ = R;  u : Space → ℝ;  hu : Test u
  --> ⊢ 0 ≤ ∫ (y : Space), c * gradSq u y + (-1 / ‖y - B‖ - 1 / ‖y - A‖ + 1 / c) * u y ^ 2
  have e y : c*gradSq u y+(-1/‖y-B‖-1/‖y-A‖+1/c)*u y^2 = c*(gradSq u y+(1/c)^2*u y^2-1/c*(1/‖y-A‖*u y^2)-1/c*(1/‖y-B‖*u y^2)) := by
    simp only [div_eq_mul_inv _ ‖_‖]; generalize ‖y-A‖⁻¹=a; generalize ‖y-B‖⁻¹=b; field_simp; /-> a b : ℝ  ⊢ c ^ 2 * gradSq u y + (c * (-b - a) + 1) * u y ^ 2 = c ^ 2 * gradSq u y + u y ^ 2 - c * a * u y ^ 2 - c * b * u y ^ 2 -/ ring
  simp only [e]
  --> ⊢ 0 ≤ ∫ (y : Space), c * (gradSq u y + (1 / c) ^ 2 * u y ^ 2 - 1 / c * (1 / ‖y - A‖ * u y ^ 2) - 1 / c * (1 / ‖y - B‖ * u y ^ 2))
  simp (disch := fun_prop) only [integral_const_mul,integral_sub,integral_add]
  --> ⊢ 0 ≤ c * ((((∫ (a : Space), gradSq u a) + (1 / c) ^ 2 * ∫ (a : Space), u a ^ 2) - 1 / c * ∫ (a : Space), 1 / ‖a - A‖ * u a ^ 2) - 1 / c * ∫ (a : Space), 1 / ‖a - B‖ * u a ^ 2)
  exact mul_nonneg hc.le (by linarith [coulomb_le hu A (1/c),coulomb_le hu B (1/c)])
lemma tc_gen {R z σ l : ℝ} (hR : 0<R) (hz : 0<z) (a a' b b' : ℝ → ℝ)
    (ta : ∀ f : Space → ℝ, Tempered f → (∀ y, 1 ≤ f y) → Tempered fun y => a (f y)) (tb : Tempered b)
    (da : ∀ s, 1 ≤ s → HasDerivAt a (a' s) s) (db : ∀ s, HasDerivAt b (b' s) s)
    (H : ∀ s t, 1 ≤ s → |t| ≤ 1 → 0 ≤ (s^2-1)*(a' s-a s^2+l/4)+2*s*a s-z*(1-σ)*s/2+((1-t^2)*(b' t-b t^2+l/4)-2*t*b t+z*(1+σ)*t/2)) :
    TC (R/z) σ (l/(z*R)) R := by
  intro A B r u hu
  --> A B : Space;  r : ‖A - B‖ = R;  u : Space → ℝ;  hu : Test u
  --> ⊢ 0 ≤ ∫ (y : Space), R / z * gradSq u y + (σ / ‖y - B‖ - 1 / ‖y - A‖ + l / (z * R)) * u y ^ 2
  let s (y : Space) := (‖y-A‖+‖y-B‖)/R
  let t (y : Space) := (‖y-A‖-‖y-B‖)/R
  have rr (y : Space) : ‖(y-A)-(y-B)‖=R := by rw [sub_sub_sub_cancel_left,norm_sub_rev,r]
  have hs y : 1 ≤ s y := (one_le_div hR).2 (rr y ▸ norm_sub_le _ _)
  have ht y : |t y| ≤ 1 := by
    simp only [t]; rw [abs_div,abs_of_pos hR,div_le_one hR,← rr y]; /-> ⊢ |‖y - A‖ - ‖y - B‖| ≤ ‖y - A - (y - B)‖ -/ exact abs_norm_sub_norm_le _ _
  have T1 := ta s (by unfold s; fun_prop) hs
  --> T1 : Tempered fun y => a (s y)
  have T2 : Tempered fun y => b (t y) := by unfold t; /-> ⊢ Tempered fun y => b ((‖y - A‖ - ‖y - B‖) / R) -/ fun_prop
  have tr {f : Space → ℝ} (h : Tempered f) : Trial fun y => f y*u y^2/(-z) := by fun_prop
  refine (nul_one A (tr (T1.add T2))).le (nul_one B (tr (T1.sub T2))) (by fun_prop) ?_
  --> ⊢ ∀ᵐ (x : Space), 2 / ‖x - A‖ * ((a (s x) + b (t x)) * u x ^ 2 / -z) + 1 * ∑ k, nv (x - A) k * pd (unit k) (fun y => (a (s y) + b (t y)) * u y ^ 2 / -z) x + (2 / ‖x - B‖ * ((a (s x) - b (t x)) * u x ^ 2 / -z) + 1 * ∑ k, nv (x - B) k * pd (unit k) (fun y => (a (s y) - b (t y)) * u y ^ 2 / -z) x) ≤ R / z * gradSq u x + (σ / ‖x - B‖ - 1 / ‖x - A‖ + l / (z * R)) * u x ^ 2
  filter_upwards [volume.ae_ne A,volume.ae_ne B] with y hA hB
  --> y : Space;  hA : y ≠ A;  hB : y ≠ B
  --> ⊢ 2 / ‖y - A‖ * ((a (s y) + b (t y)) * u y ^ 2 / -z) + 1 * ∑ k, nv (y - A) k * pd (unit k) … y + (2 / ‖y - B‖ * ((a (s y) - b (t y)) * u y ^ 2 / -z) + 1 * ∑ k, nv (y - B) k * pd (unit k) … y) ≤ R / z * gradSq u y + (σ / ‖y - B‖ - 1 / ‖y - A‖ + l / (z * R)) * u y ^ 2
  have nA := sub_ne_zero.2 hA
  --> nA : y - A ≠ 0
  have nB := sub_ne_zero.2 hB
  --> nB : y - B ≠ 0
  have d1 : DifferentiableAt ℝ (fun y => ‖y-A‖) y := .norm ℝ (by fun_prop) nA
  have d2 : DifferentiableAt ℝ (fun y => ‖y-B‖) y := .norm ℝ (by fun_prop) nB
  have ds : DifferentiableAt ℝ s y := (d1.add d2).mul_const R⁻¹
  have dt : DifferentiableAt ℝ t y := (d1.sub d2).mul_const R⁻¹
  have d3 : DifferentiableAt ℝ (fun y => a (s y)) y := (da _ (hs y)).differentiableAt.comp y ds
  have d4 : DifferentiableAt ℝ (fun y => b (t y)) y := (db _).differentiableAt.comp y dt
  have du : DifferentiableAt ℝ u y := hu.smooth.differentiable (by simp) y
  have pp {f : Space → ℝ} (h : DifferentiableAt ℝ f y) (v) : pd v (fun y => f y*u y^2/(-z)) y = (pd v f y*u y^2+f y*(2*u y*pd v u y))/(-z) := by
    rw [pd_div_const,pd_mul h (by fun_prop),pd_pow du]; /-> ⊢ (pd v f y * u y ^ 2 + f y * (↑2 * u y ^ (2 - 1) * pd v u y)) / -z = … -/ simp
  have ps k : pd (unit k) s y = (nv (y-A) k+nv (y-B) k)/R := by
    unfold s; rw [pd_div_const,pd_add d1 d2,pd_norm k hA,pd_norm k hB]; /-> ⊢ ((y.ofLp k - A.ofLp k) / ‖y - A‖ + (y.ofLp k - B.ofLp k) / ‖y - B‖) / R = (nv (y - A) k + nv (y - B) k) / R -/ rfl
  have pt k : pd (unit k) t y = (nv (y-A) k-nv (y-B) k)/R := by
    unfold t; rw [pd_div_const,pd_sub d1 d2,pd_norm k hA,pd_norm k hB]; /-> ⊢ ((y.ofLp k - A.ofLp k) / ‖y - A‖ - (y.ofLp k - B.ofLp k) / ‖y - B‖) / R = (nv (y - A) k - nv (y - B) k) / R -/ rfl
  simp only [pp (d3.fun_add d4),pp (d3.fun_sub d4),pd_add d3 d4,pd_sub d3 d4,pd_comp (da _ (hs y)) ds,pd_comp (db _) dt,ps,pt,gradSq]
  have p1 := norm_pos_iff.2 nA
  --> p1 : 0 < ‖y - A‖  ⊢ (long)
  have p2 := norm_pos_iff.2 nB
  --> p2 : 0 < ‖y - B‖  ⊢ (long)
  have e1 := nv_sq nA
  --> e1 : nv (y - A) 0 ^ 2 + nv (y - A) 1 ^ 2 + nv (y - A) 2 ^ 2 = 1  ⊢ (long)
  have e2 := nv_sq nB
  --> e2 : nv (y - B) 0 ^ 2 + nv (y - B) 1 ^ 2 + nv (y - B) 2 ^ 2 = 1  ⊢ (long)
  have e3 : ∑ k, nv (y-A) k*nv (y-B) k = (‖y-A‖^2+‖y-B‖^2-R^2)/(2*‖y-A‖*‖y-B‖) := by
    simp only [← r,nsq,nv,Fin.sum_univ_three,PiLp.sub_apply]; ring
  have h := mul_nonneg (H _ _ (hs y) (ht y)) (show 0 ≤ R*u y^2/(z*‖y-A‖*‖y-B‖) by positivity)
  --> h : 0 ≤ ((s y ^ 2 - 1) * (a' (s y) - a (s y) ^ 2 + l / 4) + 2 * s y * a (s y) - z * (1 - σ) * s y / 2 + ((1 - t y ^ 2) * (b' (t y) - b (t y) ^ 2 + l / 4) - 2 * t y * b (t y) + z * (1 + σ) * t y / 2)) * (R * u y ^ 2 / (z * ‖y - A‖ * ‖y - B‖))
  --> ⊢ (long)
  generalize a (s y)=α, a' (s y)=α', b (t y)=β, b' (t y)=β' at h ⊢
  --> α α' β β' : ℝ
  --> h : 0 ≤ ((s y ^ 2 - 1) * (α' - α ^ 2 + l / 4) + 2 * s y * α - z * (1 - σ) * s y / 2 + ((1 - t y ^ 2) * (β' - β ^ 2 + l / 4) - 2 * t y * β + z * (1 + σ) * t y / 2)) * …
  --> ⊢ (long)
  simp only [s,t] at h
  --> h : 0 ≤ ((((‖y - A‖ + ‖y - B‖) / R) ^ 2 - 1) * (α' - α ^ 2 + l / 4) + 2 * ((‖y - A‖ + ‖y - B‖) / R) * α - z * (1 - σ) * ((‖y - A‖ + ‖y - B‖) / R) / 2 + ((1 - ((‖y - A‖ - ‖y - B‖) / R) ^ 2) * (β' - β ^ 2 + l / 4) - 2 * ((‖y - A‖ - ‖y - B‖) / R) * β + z * (1 + σ) * ((‖y - A‖ - ‖y - B‖) / R) / 2)) * …
  --> ⊢ (long)
  generalize nv (y-A)=n, nv (y-B)=m, ‖y-A‖=p, ‖y-B‖=q at h e1 e2 e3 p1 p2 ⊢
  --> n m : Fin 3 → ℝ;  p q : ℝ
  --> h : 0 ≤ ((((p + q) / R) ^ 2 - 1) * (α' - α ^ 2 + l / 4) + 2 * ((p + q) / R) * α - z * (1 - σ) * ((p + q) / R) / 2 + ((1 - ((p - q) / R) ^ 2) * (β' - β ^ 2 + l / 4) - 2 * ((p - q) / R) * β + z * (1 + σ) * ((p - q) / R) / 2)) * (R * u y ^ 2 / (z * p * q))
  --> e1 : n 0 ^ 2 + n 1 ^ 2 + n 2 ^ 2 = 1;  e2 : m 0 ^ 2 + m 1 ^ 2 + m 2 ^ 2 = 1
  --> e3 : ∑ k, n k * m k = (p ^ 2 + q ^ 2 - R ^ 2) / (2 * p * q);  p1 : 0 < p;  p2 : 0 < q
  --> ⊢ 2 / p * ((α + β) * u y ^ 2 / -z) + 1 * ∑ x, n x * (((α' * ((n x + m x) / R) + β' * ((n x - m x) / R)) * u y ^ 2 + (α + β) * (2 * u y * pd (unit x) u y)) / -z) + (2 / q * ((α - β) * u y ^ 2 / -z) + 1 * ∑ x, m x * (((α' * ((n x + m x) / R) - β' * ((n x - m x) / R)) * u y ^ 2 + (α - β) * (2 * u y * pd (unit x) u y)) / -z)) ≤ R / z * ∑ k, pd (unit k) u y ^ 2 + (σ / q - 1 / p + l / (z * R)) * u y ^ 2
  have sq : 0 ≤ R/z*∑ k, (pd (unit k) u y+(α*(n k+m k)+β*(n k-m k))/R*u y)^2 := by positivity
  simp only [Fin.sum_univ_three] at sq e3 ⊢
  --> sq : 0 ≤ R / z * ((pd (unit 0) u y + (α * (n 0 + m 0) + β * (n 0 - m 0)) / R * u y) ^ 2 + (pd (unit 1) u y + (α * (n 1 + m 1) + β * (n 1 - m 1)) / R * u y) ^ 2 + (pd (unit 2) u y + (α * (n 2 + m 2) + β * (n 2 - m 2)) / R * u y) ^ 2)
  --> e3 : n 0 * m 0 + n 1 * m 1 + n 2 * m 2 = (p ^ 2 + q ^ 2 - R ^ 2) / (2 * p * q)  ⊢ (long)
  linear_combination (norm := skip) h+sq-u y^2/(z*R)*((α'+β'-(α+β)^2)*e1+(α'+β'-(α-β)^2)*e2+2*(α'-β'-α^2+β^2)*e3)
  apply le_of_eq; field_simp; ring
lemma tc_tail {R p : ℝ} (hR : 0<R) (hp : 10 ≤ p) : TC (R/(4*p)) (-1) ((4*p+4.8*p^2)/(4*p*R)) R := by
  have p0 : 0<p := by linarith
  refine tc_gen hR (by linarith) (fun _ => p) (fun _ => 0) (fun t => -p*t) (fun _ => -p) (by intros; fun_prop) (by fun_prop) (fun s _ => hasDerivAt_const _ _) (fun s => hasDerivAt_const_mul _) fun s t hs ht => ?_
  --> s t : ℝ;  hs : 1 ≤ s;  ht : |t| ≤ 1
  --> ⊢ 0 ≤ (s ^ 2 - 1) * (0 - p ^ 2 + (4 * p + 4.8 * p ^ 2) / 4) + 2 * s * p - 4 * p * (1 - -1) * s / 2 + ((1 - t ^ 2) * (-p - (-p * t) ^ 2 + (4 * p + 4.8 * p ^ 2) / 4) - 2 * t * (-p * t) + 4 * p * (1 + -1) * t / 2)
  have a := sub_nonneg.2 hs
  --> a : 0 ≤ s - 1
  have b := sub_nonneg.2 hp
  --> b : 0 ≤ p - 10
  have c := sub_nonneg.2 ((sq_le_one_iff_abs_le_one t).2 ht)
  --> c : 0 ≤ 1 - t ^ 2
  have : 0 ≤ p*(s-1)^2+0.2*p^2*(s-1)*(s-1+2)+(1-t^2)*(p^2*(1-t^2)+0.2*p*(p-10)) := by positivity
  linarith
def sh (v : Fin 5 → ℝ) : Space →L[ℝ] Config 5 := .pi fun i => v i • .id ℝ Space
@[simp] lemma sh_apply (v y i) : sh v y i = v i • y := rfl
lemma sh_sub (v) (x : Config 5) (y a b) : (x+sh v y) a-(x+sh v y) b = (v a-v b) • y-(x b-x a) := by
  simp; /-> ⊢ x a + v a • y - (x b + v b • y) = (v a - v b) • y - (x b - x a) -/ module
def DD (v : Fin 5 → ℝ) (f : Config 5 → ℝ) (x : Config 5) (k : Fin 3) := ∑ i, v i*pd (unitOf i k) f x
lemma sh_test {v : Fin 5 → ℝ} {a b} (h : v a-v b=1) {f : Config 5 → ℝ} (hf : Test f) (x) : Test fun y => f (x+sh v y) := by
  refine ⟨hf.smooth.comp (by fun_prop),hf.compact.comp_isClosedEmbedding (g := fun y => x+sh v y) ?_⟩
  --> ⊢ Topology.IsClosedEmbedding fun y => x + (sh v) y
  refine Function.LeftInverse.isClosedEmbedding (f := fun w : Config 5 => w a-w b+(x b-x a)) (fun y => ?_) (by fun_prop) (by fun_prop)
  --> y : Space  ⊢ (fun w => w a - w b + (x b - x a)) (x + (sh v) y) = y
  simp only [sh_sub,h]; /-> ⊢ 1 • y - (x b - x a) + (x b - x a) = y -/ module
lemma sh_pd (v) {f : Config 5 → ℝ} (hf : Test f) (x y k) : pd (unit k) (fun y => f (x+sh v y)) y = DD v f (x+sh v y) k := by
  refine (pd_of_hasFDerivAt ((hf.smooth.differentiable (by simp) _).hasFDerivAt.comp y ((sh v).hasFDerivAt.const_add x))).trans ?_
  --> ⊢ (fderiv ℝ f (x + (sh v) y) ∘SL sh v) (unit k) = DD v f (x + (sh v) y) k
  have : sh v (unit k) = ∑ i, v i • unitOf i k := by
    funext j; /-> j : Fin 5  ⊢ (sh v) (unit k) j = (∑ i, v i • unitOf i k) j -/ simp [unitOf,Pi.single_apply]
  simp [this,DD,pd]
lemma lift_pos {v : Fin 5 → ℝ} {a b} (h : v a-v b=1) {f : Config 5 → ℝ} (H : ∀ᵐ x, 0 ≤ ∫ y, f (x+sh v y)) : 0 ≤ ∫ x, f x := by
  by_cases hf : Integrable f
  swap; /-> hf : ¬Integrable f volume -/ rw [integral_undef hf]
  --> hf : Integrable f volume
  let B : ContDiffBump (0:Space) := default
  let k := B.normed volume
  have kc : Continuous k := B.continuous_normed
  have ki : Integrable k := B.integrable_normed
  have k1 : ∫ y, k y=1 := B.integral_normed
  have m1 : MeasurePreserving (fun p : Config 5 × Space => (p.1,p.2-(p.1 a-p.1 b))) (volume.prod volume) (volume.prod volume) :=
    (MeasurePreserving.id volume).skew_product (g := fun (x : Config 5) (y : Space) => y-(x a-x b)) (by fun_prop) (.of_forall fun x => map_sub_right_eq_self _ _)
  have m2 : MeasurePreserving (fun p : Space × Config 5 => (p.1,p.2+sh v p.1)) (volume.prod volume) (volume.prod volume) :=
    (MeasurePreserving.id volume).skew_product (g := fun (y : Space) (x : Config 5) => x+sh v y) (Continuous.measurable (by fun_prop)) (.of_forall fun x => map_add_right_eq_self _ _)
  have m := m1.comp (Measure.measurePreserving_swap.comp (m2.comp Measure.measurePreserving_swap))
  --> m : MeasurePreserving ((fun p => (p.1, p.2 - (p.1 a - p.1 b))) ∘ Prod.swap ∘ (fun p => (p.1, p.2 + (sh v) p.1)) ∘ Prod.swap) (volume.prod volume) (volume.prod volume)
  have I := hf.mul_prod ki
  --> I : Integrable (fun z => f z.1 * k z.2) (volume.prod volume)
  have e := integral_prod_mul (μ := volume) (ν := volume) f k
  --> e : ∫ (z : Config 5 × Space), f z.1 * k z.2 ∂volume.prod volume = (∫ (x : Config 5), f x) * ∫ (y : Space), k y
  rw [k1,mul_one] at e
  --> e : ∫ (z : Config 5 × Space), f z.1 * k z.2 ∂volume.prod volume = ∫ (x : Config 5), f x
  rw [← e,← m.map_eq,integral_map m.measurable.aemeasurable (by rw [m.map_eq]; /-> ⊢ AEStronglyMeasurable (fun z => f z.1 * k z.2) (volume.prod volume) -/ exact I.1)]
  --> ⊢ 0 ≤ ∫ (x : Config 5 × Space), f (((fun p => (p.1, p.2 - (p.1 a - p.1 b))) ∘ Prod.swap ∘ (fun p => (p.1, p.2 + (sh v) p.1)) ∘ Prod.swap) x).1 * k (((fun p => (p.1, p.2 - (p.1 a - p.1 b))) ∘ Prod.swap ∘ (fun p => (p.1, p.2 + (sh v) p.1)) ∘ Prod.swap) x).2 ∂volume.prod volume
  refine le_of_le_of_eq ?_ (integral_prod _ (m.integrable_comp_of_integrable I)).symm
  --> ⊢ 0 ≤ ∫ (x : Config 5) (y : Space), ((fun z => f z.1 * k z.2) ∘ … ∘ …) (x, y)
  refine integral_nonneg_of_ae (H.mono fun x hx => ?_)
  --> x : Config 5;  hx : 0 ≤ ∫ (y : Space), f (x + (sh v) y)  ⊢ 0 x ≤ (fun x => ∫ (y : Space), …) x
  simp only [Function.comp,Prod.swap,sh_sub,h,one_smul,sub_sub_cancel,integral_mul_const]
  --> ⊢ 0 x ≤ (∫ (a : Space), f (x + (sh v) a)) * k (x b - x a)
  exact mul_nonneg hx (B.nonneg_normed _)
def piece (v : Fin 5 → ℝ) (a b d : Fin 5) (c σ e q : ℝ) (f : Config 5 → ℝ) (x : Config 5) :=
  c*∑ k, DD v f x k^2+(σ/‖x a-x d‖-1/‖x a-x b‖+(e+q/‖x b-x d‖))*f x^2
lemma piece_pos {v : Fin 5 → ℝ} {a b d c σ e q} {f : Config 5 → ℝ} (hf : Test f) {w : ℝ → ℝ} (hw : ∀ r, 0 ≤ w r)
    (h : v a-v b=1) (h2 : v d=v b) (h3 : v 1=v 4)
    (H : ∀ x : Config 5, w ‖x 4-x 1‖ ≠ 0 → 0<‖x b-x d‖ → TC c σ (e+q/‖x b-x d‖) ‖x b-x d‖) (bd : b ≠ d) :
    0 ≤ ∫ x, w ‖x 4-x 1‖*piece v a b d c σ e q f x := by
  refine lift_pos h ?_
  --> ⊢ ∀ᵐ (x : Config 5), 0 ≤ ∫ (y : Space), w ‖(x + (sh v) y) 4 - (x + (sh v) y) 1‖ * piece v a b d c σ e q f (x + (sh v) y)
  filter_upwards [ae_distinct] with x hx
  --> x : Config 5;  hx : ∀ (i j : Fin 5), i ≠ j → x i ≠ x j
  simp only [piece,sh_sub,h2,h3,h,sub_self,zero_smul,one_smul,zero_sub,neg_sub,integral_const_mul]
  --> ⊢ 0 ≤ w ‖x 4 - x 1‖ * ∫ (a_1 : Space), c * ∑ k, DD v f (x + (sh v) a_1) k ^ 2 + (σ / ‖a_1 - (x d - x a)‖ - 1 / ‖a_1 - (x b - x a)‖ + (e + q / ‖x b - x d‖)) * f (x + (sh v) a_1) ^ 2
  by_cases z : w ‖x 4-x 1‖=0
  --> z : w ‖x 4 - x 1‖ = 0
  · simp [z]
  --> z : ¬w ‖x 4 - x 1‖ = 0
  have := H x z (norm_pos_iff.2 (sub_ne_zero.2 (hx _ _ bd))) (x b-x a) (x d-x a) (by simp) _ (sh_test h hf x)
  --> this : 0 ≤ ∫ (y : Space), c * gradSq (fun y => f (x + (sh v) y)) y + (σ / ‖y - (x d - x a)‖ - 1 / ‖y - (x b - x a)‖ + (e + q / ‖x b - x d‖)) * f (x + (sh v) y) ^ 2
  simp only [gradSq,sh_pd v hf] at this
  --> this : 0 ≤ ∫ (y : Space), c * ∑ x_1, DD v f (x + (sh v) y) x_1 ^ 2 + …
  exact mul_nonneg (hw _) this
end
end

-- Module Cert
def Cert.Facts : Prop :=
  (∀ «j» : ℕ, «j» < (Numerics.«cn») → (∀ «i» : ℕ, «i» < (20000 : ℕ) → ((0 : ℝ) ≤ (∑ «k» ∈ Finset.range (13 : ℕ), (min ((Numerics.«tcA» «j» «k») * (Numerics.«pw» «i» «k»)) ((Numerics.«tcA» «j» «k») * (Numerics.«pw» («i» + (1 : ℕ)) «k»))))))) ∧
  (∀ «j» : ℕ, «j» < (Numerics.«cn») → (∀ «i» : ℕ, «i» < (20000 : ℕ) → ((0 : ℝ) ≤ (∑ «k» ∈ Finset.range (17 : ℕ), (min ((Numerics.«tcB» «j» «k») * (Numerics.«pw» «i» «k»)) ((Numerics.«tcB» «j» «k») * (Numerics.«pw» («i» + (1 : ℕ)) «k»))))))) ∧
  (∀ «j» : ℕ, «j» < (Numerics.«cn») → (∀ «i» : ℕ, «i» < (20000 : ℕ) → ((0 : ℝ) ≤ (∑ «k» ∈ Finset.range (17 : ℕ), (min ((Numerics.«tcC» «j» «k») * (Numerics.«pw» «i» «k»)) ((Numerics.«tcC» «j» «k») * (Numerics.«pw» («i» + (1 : ℕ)) «k»))))))) ∧
  ((Numerics.«cA» (Numerics.«hn») (0 : ℕ)) = (0 : ℝ)) ∧
  ((Numerics.«cA» (Numerics.«hn») (1 : ℕ)) = (0 : ℝ)) ∧
  True
section
noncomputable section
open QM MeasureTheory Finset Numerics
lemma cell {h x : ℝ} {n : ℕ} (hn : 0<n) (a : 0 ≤ x) (b : x ≤ n*h) : ∃ i<n, i*h ≤ x ∧ x ≤ (i+1)*h := by
  simpa using exists_mesh_cell (x := x) (fun i => i*h) hn ⟨by simpa,b⟩
lemma mono_b (c : ℝ) (k : ℕ) {l x h : ℝ} (z : 0 ≤ l) (a : l ≤ x) (b : x ≤ h) : min (c*l^k) (c*h^k) ≤ c*x^k ∧ c*x^k ≤ max (c*l^k) (c*h^k) := by
  have p := pow_le_pow_left₀ z a k
  --> p : l ^ k ≤ x ^ k
  have q := pow_le_pow_left₀ (z.trans a) b k
  --> q : x ^ k ≤ h ^ k
  rcases le_total 0 c with s|s
  --> s : 0 ≤ c
  · exact ⟨min_le_of_left_le (by nlinarith),le_max_of_le_right (by nlinarith)⟩
  --> s : c ≤ 0
  · exact ⟨min_le_of_right_le (by nlinarith),le_max_of_le_left (by nlinarith)⟩
lemma poly_pos {c : ℕ → ℝ} {n} (h : ∀ i<20000, 0 ≤ ∑ k ∈ range n, min (c k*pw i k) (c k*pw (i+1) k)) {x : ℝ} (a : 0 ≤ x) (b : x ≤ 1) : 0 ≤ ∑ k ∈ range n, c k*x^k := by
  obtain ⟨i,hi,l,u⟩ := cell (h := 1/20000) (n := 20000) (by norm_num) a (by simpa using b)
  --> i : ℕ;  hi : i < 20000;  l : ↑i * (1 / 20000) ≤ x;  u : x ≤ (↑i + 1) * (1 / 20000)
  exact (h i hi).trans (sum_le_sum fun k _ => (mono_b _ k (by positivity) (by push_cast; linarith) (by push_cast; linarith)).1)
lemma poly_der (c : ℕ → ℝ) (n) (x : ℝ) : HasDerivAt (fun x => ∑ k ∈ range n, c k*x^k) (∑ k ∈ range n, c k*(k*x^(k-1))) x :=
  .fun_sum fun k _ => (hasDerivAt_pow k x).const_mul _
set_option maxHeartbeats 2000000 in
lemma tc_cert (h : Cert.Facts) {j} (hj : j<cn) (hz : 0<cd j 0) {R} (hR : 0<R) : TC (R/cd j 0) (cd j 1) (cd j 2/(cd j 0*R)) R := by
  obtain ⟨h1,h2,h3,z0,z1,-⟩ := h
  --> h1 : ∀ j < cn, ∀ i < 20000, 0 ≤ ∑ k ∈ range 13, min (tcA j k * pw i k) (tcA j k * pw (i + 1) k)
  --> h2 : ∀ j < cn, ∀ i < 20000, 0 ≤ ∑ k ∈ range 17, min (tcB j k * pw i k) (tcB j k * pw (i + 1) k)
  --> h3 : ∀ j < cn, ∀ i < 20000, 0 ≤ ∑ k ∈ range 17, min (tcC j k * pw i k) (tcC j k * pw (i + 1) k)
  --> z0 : cA hn 0 = 0;  z1 : cA hn 1 = 0
  refine tc_gen hR hz (fun s => ∑ k ∈ range 6, cd j (4+k)*(3*(s+2)⁻¹)^k)
    (fun s => (∑ k ∈ range 6, cd j (4+k)*(k*(3*(s+2)⁻¹)^(k-1)))*(-(3*(s+2)⁻¹)^2/3)) _ _ (fun f hf l => ?_) ?_ (fun s hs => ?_) (poly_der (fun k => cd j (10+k)) 8) fun s t hs ht => ?_
  --> f : Space → ℝ;  hf : Tempered f;  l : ∀ (y : Space), 1 ≤ f y
  --> ⊢ Tempered fun y => ∑ k ∈ range 6, cd j (4 + k) * (3 * (f y + 2)⁻¹) ^ k
  · have a : Tempered fun y => (f y+2)⁻¹ := Tempered.inv (by fun_prop) one_pos fun y => by linarith [l y]
    exact Tempered.comp (f := fun t : ℝ => ∑ k ∈ range 6, cd j (4+k)*(3*t)^k) (by fun_prop) a
  --> ⊢ Tempered fun x => ∑ k ∈ range 8, cd j (10 + k) * x ^ k
  · fun_prop
  --> s : ℝ;  hs : 1 ≤ s
  --> ⊢ HasDerivAt (fun s => ∑ k ∈ range 6, cd j (4 + k) * (3 * (s + 2)⁻¹) ^ k) ((∑ k ∈ range 6, cd j (4 + k) * (↑k * (3 * (s + 2)⁻¹) ^ (k - 1))) * (-(3 * (s + 2)⁻¹) ^ 2 / 3)) s
  · have : 0<s+2 := by linarith
    have d : HasDerivAt (fun s : ℝ => 3*(s+2)⁻¹) (-(3*(s+2)⁻¹)^2/3) s :=
      ((((hasDerivAt_id' s).add_const 2).fun_inv this.ne').const_mul 3).congr_deriv (by field_simp)
    exact (poly_der (fun k => cd j (4+k)) 6 _).comp s d
  --> s t : ℝ;  hs : 1 ≤ s;  ht : |t| ≤ 1  ⊢ (long)
  have s0 : 0<s+2 := by linarith
  generalize e : 3*(s+2)⁻¹=y
  --> y : ℝ;  e : 3 * (s + 2)⁻¹ = y  ⊢ (long)
  have y0 : 0<y := by rw [← e]; /-> ⊢ 0 < 3 * (s + 2)⁻¹ -/ positivity
  have y1 : y ≤ 1 := by rw [← e,mul_inv_le_iff₀ s0]; /-> ⊢ 3 ≤ 1 * (s + 2) -/ linarith
  have es : s=3/y-2 := by rw [← e]; field_simp; /-> ⊢ s = s + 2 - 2 -/ ring
  have a := div_nonneg (mul_nonneg (poly_pos (h1 j hj) y0.le y1) (pow_pos y0 (if j=hn then 2 else 0)).le) (sq_nonneg y)
  --> a : 0 ≤ ((∑ k ∈ range 13, tcA j k * y ^ k) * y ^ if j = hn then 2 else 0) / y ^ 2  ⊢ (long)
  have a' : 0 ≤ (∑ k ∈ range 13, cA j k*y^k)/y^2 := by
    by_cases c : j=hn
    --> c : j = hn
    · refine a.trans_eq (congrArg (·/y^2) ?_)
      --> ⊢ ((∑ k ∈ range 13, tcA j k * y ^ k) * y ^ if j = hn then 2 else 0) = ∑ k ∈ range 13, cA j k * y ^ k
      have u : cA hn 13=0 := by simp [cA]
      have v : cA hn 14=0 := by simp [cA]
      simp [tcA,c,sum_range_succ,z0,z1,u,v]; /-> ⊢ (cA hn 2 + cA hn 3 * y + cA hn 4 * y ^ 2 + cA hn 5 * y ^ 3 + cA hn 6 * y ^ 4 + cA hn 7 * y ^ 5 + cA hn 8 * y ^ 6 + cA hn 9 * y ^ 7 + cA hn 10 * y ^ 8 + cA hn 11 * y ^ 9 + cA hn 12 * y ^ 10) * y ^ 2 = cA hn 2 * y ^ 2 + cA hn 3 * y ^ 3 + cA hn 4 * y ^ 4 + cA hn 5 * y ^ 5 + cA hn 6 * y ^ 6 + cA hn 7 * y ^ 7 + cA hn 8 * y ^ 8 + cA hn 9 * y ^ 9 + cA hn 10 * y ^ 10 + cA hn 11 * y ^ 11 + cA hn 12 * y ^ 12 -/ ring
    --> c : ¬j = hn
    · simpa [tcA,c] using a
  have b : 0 ≤ ∑ k ∈ range 17, cB j k*t^k := by
    rw [abs_le] at ht
    --> ht : -1 ≤ t ∧ t ≤ 1
    rcases le_total 0 t with c|c
    --> c : 0 ≤ t
    · exact poly_pos (h2 j hj) c ht.2
    --> c : t ≤ 0
    · have := poly_pos (h3 j hj) (x := -t) (by linarith) (by linarith)
      --> this : 0 ≤ ∑ k ∈ range 17, tcC j k * (-t) ^ k
      simpa only [tcC,mul_assoc,← mul_pow,neg_one_mul,neg_neg] using this
  linear_combination (norm := skip) a'+b
  apply le_of_eq
  simp [sum_range_succ,cA,cB,es]
  field_simp; ring
end
end

-- Module Up
def Up.Facts : Prop :=
  (∀ «a» : ℕ, «a» < (Numerics.«gn») → (∀ «i» : ℕ, «i» < (5 : ℕ) → (∀ «j» : ℕ, «j» < (5 : ℕ) → ((Numerics.«gA» «a» «i» «j») = (Numerics.«gA» «a» «j» «i»))))) ∧
  (∀ «a» : ℕ, «a» < (Numerics.«gn») → (Numerics.psd (5 : ℕ) fun «i» «j» : ℕ => ((Numerics.«gA» «a» «i» «j») - (if («i» = «j») then (0.0001 : ℝ) else (0 : ℝ))))) ∧
  ((∑ «a» ∈ Finset.range (Numerics.«gn»), (∑ «b» ∈ Finset.range (Numerics.«gn»), (((Numerics.«gc» «a») * (Numerics.«elem» «a» «b»)) * (Numerics.«gc» «b»)))) < (0 : ℝ)) ∧
  True
section
noncomputable section
open QM MeasureTheory Finset Numerics
open QM.ECG
lemma mass_eq (i : Fin 5) : particles.mass i = ms i := by
  fin_cases i <;> simp [particles,moving,ms]
lemma pot_eq : particles.potential = fun x => ∑ i : Fin 5, ∑ j ∈ Iio i, ch i * ch j / ‖x i-x j‖ := by
  have : (![-1,-1,1,1,1] : Fin 5 → ℝ) = fun i : Fin 5 => ch i := by
    ext i; /-> i : Fin (Nat.succ 4)  ⊢ ![-1, -1, 1, 1, 1] i = ch ↑i -/ fin_cases i <;> simp [ch]
  simp [particles,moving,this,nuclearRepulsion]
lemma reg : Regular particles := by
  refine Mild.regular (by rw [pot_eq]; fun_prop) (fun i => ?_) (sector_labels _ _)
  rw [mass_eq,ms]; split_ifs <;> norm_num
lemma adm {f : Config 5 → ℝ} (h : Trial f) : Admits particles.Allowed f := by
  refine (smoothable_labels _ _).admits h fun i j a b => ?_
  exfalso; revert i j; decide
lemma elem_eq (a b) (hA : (square 5 (gA a)).PosDef) (hB : (square 5 (gA b)).PosDef) :
    elem a b = form particles (gauss (square 5 (gA a)) 0) (gauss (square 5 (gA b)) 0) - EU * ∫ x, gauss (square 5 (gA a)) 0 x * gauss (square 5 (gA b)) 0 x := by
  obtain ⟨h1,h2,h3,h4⟩ := of_tables hA hB (fun _ _ => 0) (fun _ _ => 0) _ _ (fun _ _ => 0) rfl rfl (by simp)
  --> h1 : (square 5 (gA a) + square 5 (gA b))⁻¹ = square 5 (eliminate (fun i j => gA a i j + gA b i j) 5)
  --> h2 : centre (square 5 (gA a)) (square 5 (gA b)) (points 5 fun x x_1 => 0) (points 5 fun x x_1 => 0) = points 5 fun x x_1 => 0
  --> h3 : overlap (square 5 (gA a)) (square 5 (gA b)) (points 5 fun x x_1 => 0) (points 5 fun x x_1 => 0) = Real.exp (∑ i ∈ range 5, ∑ k ∈ range 3, (0 - 0) * ∑ j ∈ range 5, gA a i j * (0 - 0)) * √(Real.pi ^ 5 / ∏ k ∈ range 5, eliminate (fun i j => gA a i j + gA b i j) k k k) ^ 3
  --> h4 : ∀ (i : Fin 5), kineticRatio (square 5 (gA a)) (square 5 (gA b)) (points 5 fun x x_1 => 0) (points 5 fun x x_1 => 0) i = 3 * ∑ j ∈ range 5, gA a (↑i) j * ∑ l ∈ range 5, eliminate (fun i j => gA a i j + gA b i j) 5 j l * gA b (↑i) l - 2 * ∑ k ∈ range 3, (∑ j ∈ range 5, gA a (↑i) j * (0 - 0)) ^ 2
  have z : points 5 (fun _ _ => 0) = 0 := rfl
  --> z : (points 5 fun x x_1 => 0) = 0
  rw [z] at h2 h3 h4
  --> h2 : centre (square 5 (gA a)) (square 5 (gA b)) 0 0 = 0
  --> h3 : overlap (square 5 (gA a)) (square 5 (gA b)) 0 0 = …
  --> h4 : ∀ (i : Fin 5), kineticRatio (square 5 (gA a)) (square 5 (gA b)) 0 0 i = …
  have hK := (hA.add hB).inv
  --> hK : (square 5 (gA a) + square 5 (gA b))⁻¹.PosDef
  rw [h1] at hK
  --> hK : (square 5 (eliminate (fun i j => gA a i j + gA b i j) 5)).PosDef
  have av (K : ℕ → ℕ → ℝ) (hK : (square 5 K).PosDef) : avg (square 5 K) 0 particles.potential = ∑ i ∈ range 5, ∑ j ∈ range 5, if j < i then ch i*ch j*qm_avg_inv (K i i-K i j-K j i+K j j) 0 else 0 := by
    rw [pot_eq,avg_sum hK 0 fun _ _ => by fun_prop,sum_range]
    --> ⊢ (∑ i, avg (square 5 K) 0 fun x => ∑ j < i, ch ↑i * ch ↑j / ‖x i - x j‖) = ∑ i, ∑ j ∈ range 5, if j < ↑i then ch ↑i * ch j * qm_avg_inv (K ↑i ↑i - K (↑i) j - K j ↑i + K j j) 0 else 0
    refine sum_congr rfl fun i _ => ?_
    --> i : Fin 5;  x✝ : i ∈ univ  ⊢ (avg (square 5 K) 0 …) = …
    rw [avg_sum hK 0 fun _ _ => by fun_prop,sum_congr rfl fun j hj => avg_pair hK 0 _ (mem_Iio.1 hj).ne',sum_range,← sum_filter]
    --> ⊢ ∑ j < i, ch ↑i * ch ↑j * qm_avg_inv (square 5 K i i - square 5 K i j - square 5 K j i + square 5 K j j) (‖0 i - 0 j‖ ^ 2) = ∑ a with ↑a < ↑i, ch ↑i * ch ↑a * qm_avg_inv (K ↑i ↑i - K ↑i ↑a - K ↑a ↑i + K ↑a ↑a) 0
    exact sum_congr (by ext; simp) (by simp [square])
  rw [form_gauss reg.weight hA hB,integral_gauss_mul hA hB,h1,h2,h3,av _ hK,mul_comm EU,← mul_sub]
  simp only [h4,mass_eq,sub_self,mul_zero,sum_const_zero,Real.exp_zero,one_mul,zero_pow two_ne_zero,sub_zero,prod_range_succ,prod_range_zero]
  unfold elem
  extract_lets
  --> A0✝ A1✝ A2✝ A3✝ A4✝ A5✝ : ℕ → ℕ → ℝ  ⊢ (long)
  rw [sum_range]
  rfl
lemma energy_up (h : Up.Facts) : particles.groundEnergy < EU := by
  obtain ⟨h1,h2,h3⟩ := h
  --> h1 : ∀ a < gn, ∀ i < 5, ∀ j < 5, gA a i j = gA a j i
  --> h2 : ∀ a < gn, psd 5 fun i j => gA a i j - if i = j then 1e-4 else 0
  --> h3 : ∑ a ∈ range gn, ∑ b ∈ range gn, gc a * elem a b * gc b < 0 ∧ True
  have p (a) (ha : a ∈ range gn) : (square 5 (gA a)).PosDef := posDef_square (by norm_num) (h1 a (mem_range.1 ha)) (h2 a (mem_range.1 ha))
  have t (a) (ha : a ∈ range gn) := trial_gauss (p a ha) 0
  --> t : ∀ a ∈ range gn, Trial (gauss (square 5 (gA a)) 0)
  apply reg.groundEnergy_lt (φ := fun x => ∑ a ∈ range gn, gc a * gauss (square 5 (gA a)) 0 x)
  --> ⊢ Admits particles.Allowed fun x => ∑ a ∈ range gn, gc a * gauss (square 5 (gA a)) 0 x
  · exact adm (Trial.sum _ fun a ha => by have := t a ha; /-> a : ℕ;  ha : a ∈ range gn;  this : Trial (gauss (square 5 (gA a)) 0)  ⊢ Trial fun x => gc a * gauss (square 5 (gA a)) 0 x -/ fun_prop)
  --> ⊢ (particles.energy fun x => ∑ a ∈ range gn, gc a * gauss (square 5 (gA a)) 0 x) < EU * ∫ (x : Config 5), (∑ a ∈ range gn, gc a * gauss (square 5 (gA a)) 0 x) ^ 2
  rw [← form_self,form_sum_sum reg.weight _ _ _ _ t t]
  --> ⊢ ∑ i ∈ range gn, ∑ j ∈ range gn, gc i * form particles (gauss (square 5 (gA i)) 0) (gauss (square 5 (gA j)) 0) * gc j < …
  simp only [sq]
  --> ⊢ … < EU * ∫ (x : Config 5), … * ∑ a ∈ range gn, gc a * gauss (square 5 (gA a)) 0 x
  rw [integral_sum_mul_sum _ _ _ _ fun a ha b hb => by have := t a ha; have := t b hb; fun_prop,← sub_neg]
  --> ⊢ … - EU * ∑ i ∈ range gn, ∑ j ∈ range gn, (gc i * ∫ (x : Config 5), gauss (square 5 (gA i)) 0 x * gauss (square 5 (gA j)) 0 x) * gc j < 0
  refine lt_of_eq_of_lt ?_ h3.1
  --> ⊢ … = ∑ a ∈ range gn, ∑ b ∈ range gn, gc a * elem a b * gc b
  simp only [mul_sum,← sum_sub_distrib]
  --> ⊢ ∑ x ∈ range gn, ∑ x_1 ∈ range gn, (gc x * form particles (gauss (square 5 (gA x)) 0) (gauss (square 5 (gA x_1)) 0) * gc x_1 - EU * ((gc x * ∫ (x_2 : Config 5), gauss (square 5 (gA x)) 0 x_2 * gauss (square 5 (gA x_1)) 0 x_2) * gc x_1)) = …
  refine sum_congr rfl fun a ha => sum_congr rfl fun b hb => ?_
  --> a : ℕ;  ha : a ∈ range gn;  b : ℕ;  hb : b ∈ range gn
  --> ⊢ gc a * form particles (gauss (square 5 (gA a)) 0) (gauss (square 5 (gA b)) 0) * gc b - EU * ((gc a * ∫ (x : Config 5), gauss (square 5 (gA a)) 0 x * gauss (square 5 (gA b)) 0 x) * gc b) = gc a * elem a b * gc b
  rw [elem_eq a b (p a ha) (p b hb)]; /-> ⊢ … = gc a * (form particles (gauss (square 5 (gA a)) 0) (gauss (square 5 (gA b)) 0) - EU * ∫ (x : Config 5), gauss (square 5 (gA a)) 0 x * gauss (square 5 (gA b)) 0 x) * gc b -/ ring
end
end

-- Module Rest
def Rest.Facts : Prop :=
  (((0 : ℕ) < (Numerics.«hn»)) ∧ (((Numerics.«hn») ≤ (Numerics.«cn»)) ∧ (((Numerics.«hx» (0 : ℕ)) = (1 : ℝ)) ∧ ((40 : ℝ) ≤ (Numerics.«hx» (Numerics.«hn»)))))) ∧
  (∀ «j» : ℕ, «j» < (Numerics.«hn») → (((0 : ℝ) < (Numerics.«cd» «j» (0 : ℕ))) ∧ (((Numerics.«cd» «j» (1 : ℕ)) = … (the rest restates the numerics in Lean)
section
noncomputable section
open QM MeasureTheory Finset Numerics
lemma tc_h2 (h : Cert.Facts) (k : Rest.Facts) {c R : ℝ} (hc : 0<c) (hR : 0<R) : TC c (-1) (0.3016/c+1/R) R := by
  obtain ⟨⟨a,b,x0,x1⟩,k,-⟩ := k
  --> a : 0 < hn;  b : hn ≤ cn;  x0 : hx 0 = 1;  x1 : 40 ≤ hx hn
  --> k : ∀ j < hn, 0 < cd j 0 ∧ cd j 1 = -1 ∧ hx (j + 1) ≤ cd j 0 ∧ cd j 2 / cd j 0 ≤ 1 + 0.3016 * hx j
  obtain ⟨x,x_pos,rfl⟩ : ∃ x>0, R=c*x := ⟨R/c,by positivity,by field_simp⟩
  --> ⊢ TC c (-1) (0.3016 / c + 1 / (c * x)) (c * x)
  rcases le_total x 1 with l|l
  --> l : x ≤ 1
  · exact (tc_small hc _).mono le_rfl (by field_simp; /-> ⊢ x ≤ 0.3016 * x + 1 -/ linarith)
  --> l : 1 ≤ x
  rcases le_total 40 x with u|u
  --> u : 40 ≤ x
  · exact (tc_tail hR (p := x/4) (by linarith)).mono (le_of_eq (by field_simp)) (by field_simp; /-> ⊢ 4 ^ 2 + x * 4.8 ≤ 4 ^ 2 * (x * 0.3016 + 1) -/ nlinarith)
  --> u : x ≤ 40
  obtain ⟨j,hj,p,q⟩ := exists_mesh_cell (x := x) hx a ⟨by linarith,by linarith⟩
  --> j : ℕ;  hj : j < hn;  p : hx j ≤ x;  q : x ≤ hx (j + 1)
  obtain ⟨z,s,t,e⟩ := k j hj
  --> z : 0 < cd j 0;  s : cd j 1 = -1;  t : hx (j + 1) ≤ cd j 0;  e : cd j 2 / cd j 0 ≤ 1 + 0.3016 * hx j
  have := tc_cert h (hj.trans_le b) z hR
  --> this : TC (c * x / cd j 0) (cd j 1) (cd j 2 / (cd j 0 * (c * x))) (c * x)
  rw [s] at this
  --> this : TC (c * x / cd j 0) (-1) (cd j 2 / (cd j 0 * (c * x))) (c * x)
  refine this.mono (by field_simp; linarith) ?_
  --> ⊢ cd j 2 / (cd j 0 * (c * x)) ≤ 0.3016 / c + 1 / (c * x)
  rw [← div_div]; generalize cd j 2/cd j 0=w at *
  --> w : ℝ;  e : w ≤ 1 + 0.3016 * hx j  ⊢ w / (c * x) ≤ 0.3016 / c + 1 / (c * x)
  field_simp; /-> ⊢ w ≤ x * 0.3016 + 1 -/ linarith
def mu : ℝ := 1836.15267*3670.48297/5506.63564
def kr (f : Config 5 → ℝ) (x : Config 5) := ∑ k, DD ![0,-mu/1836.15267,0,0,mu/3670.48297] f x k^2
def rest (f : Config 5 → ℝ) (x : Config 5) := kinetic particles.mass f x-kr f x/(2*mu)+(particles.potential x+1/‖x 4-x 1‖)*f x^2
lemma rest_int {f w e : Config 5 → ℝ} (hf : Test f) (hw : Slow w) (he : Slow e) : Integrable fun x => w x*(rest f x+e x*f x^2) := by
  have := reg.weight
  --> this : Weight particles.potential
  simp only [rest,kinetic_eq,kr,DD]; /-> ⊢ Integrable (fun x => w x * (∑ i, gradSqOf i f x / (2 * particles.mass i) - (∑ k, (∑ i, ![0, -mu / 1836.15267, 0, 0, mu / 3670.48297] i * pd (unitOf i k) f x) ^ 2) / (2 * mu) + (particles.potential x + 1 / ‖x 4 - x 1‖) * f x ^ 2 + e x * f x ^ 2)) volume -/ fun_prop
set_option maxHeartbeats 2000000 in
lemma rest_bin (h : Cert.Facts) (k : Rest.Facts) {j} (hj : j<bn) {f} (hf : Test f) {w : ℝ → ℝ} (sw : Slow w) (hw : ∀ r, 0 ≤ w r)
    (su : ∀ r, w r ≠ 0 → j*bh ≤ r ∧ r ≤ (j+1)*bh) :
    0 ≤ ∫ x, w ‖x 4-x 1‖*(rest f x+(∑ p ∈ range 4, be j p)*f x^2) := by
  have ⟨_,_,k1,k2,k3,k4,_⟩ := k
  --> left✝¹ : 0 < hn ∧ hn ≤ cn ∧ hx 0 = 1 ∧ 40 ≤ hx hn
  --> left✝ : ∀ j < hn, 0 < cd j 0 ∧ cd j 1 = -1 ∧ hx (j + 1) ≤ cd j 0 ∧ cd j 2 / cd j 0 ≤ 1 + 0.3016 * hx j
  --> k1 : ∀ j < bn, ∀ p < 3, bi j p < cn ∧ 0 < cd (bi j p) 0 ∧ cd (bi j p) 1 = 1 ∧ (↑j + 1) * bh / cd (bi j p) 0 ≤ bc j p ∧ 0 ≤ be j p ∧ cd (bi j p) 2 ≤ be j p * (cd (bi j p) 0 * (↑j * bh))
  --> k2 : ∀ j < bn, 0 < bc j 3 ∧ 0.3016 / bc j 3 ≤ be j 3 ∧ bv j 0 0 - bv j 0 4 = 1 ∧ bv j 1 2 - bv j 1 1 = 1 ∧ bv j 2 3 - bv j 2 1 = 1 ∧ bv j 3 0 - bv j 3 2 = 1 ∧ bv j 3 3 = bv j 3 2
  --> k3 : ∀ j < bn, ∀ p < 4, bv j p 1 = bv j p 4
  --> k4 : ∀ j < bn, psd 4 fun a b => (if a = b then 1 / (2 * if a = 1 then 5506.63564 else ms a) else 0) - ∑ p ∈ range 4, bc j p * bv j p a * bv j p b
  --> right✝ : True
  obtain ⟨c3,e3,v0,v1,v2,v3,v4⟩ := k2 j hj
  --> c3 : 0 < bc j 3;  e3 : 0.3016 / bc j 3 ≤ be j 3;  v0 : bv j 0 0 - bv j 0 4 = 1
  --> v1 : bv j 1 2 - bv j 1 1 = 1;  v2 : bv j 2 3 - bv j 2 1 = 1;  v3 : bv j 3 0 - bv j 3 2 = 1
  --> v4 : bv j 3 3 = bv j 3 2
  have d (p) (hp : p<3) (r) (n : w r ≠ 0) (hr : 0<r) : TC (bc j p) 1 (be j p+0/r) r := by
    obtain ⟨a,z,s,c,e,l⟩ := k1 j hj p hp
    --> a : bi j p < cn;  z : 0 < cd (bi j p) 0;  s : cd (bi j p) 1 = 1
    --> c : (↑j + 1) * bh / cd (bi j p) 0 ≤ bc j p;  e : 0 ≤ be j p
    --> l : cd (bi j p) 2 ≤ be j p * (cd (bi j p) 0 * (↑j * bh))
    obtain ⟨r0,r1⟩ := su r n
    --> r0 : ↑j * bh ≤ r;  r1 : r ≤ (↑j + 1) * bh
    have := tc_cert h a z hr
    --> this : TC (r / cd (bi j p) 0) (cd (bi j p) 1) (cd (bi j p) 2 / (cd (bi j p) 0 * r)) r
    rw [s] at this
    --> this : TC (r / cd (bi j p) 0) 1 (cd (bi j p) 2 / (cd (bi j p) 0 * r)) r
    refine this.mono (le_trans (by gcongr) c) ?_
    --> ⊢ cd (bi j p) 2 / (cd (bi j p) 0 * r) ≤ be j p + 0 / r
    rw [zero_div,add_zero,div_le_iff₀ (by positivity)]
    --> ⊢ cd (bi j p) 2 ≤ be j p * (cd (bi j p) 0 * r)
    exact l.trans (by gcongr)
  have u0 := k3 j hj 0 (by decide)
  --> u0 : bv j 0 1 = bv j 0 4
  have u1 := k3 j hj 1 (by decide)
  --> u1 : bv j 1 1 = bv j 1 4
  have u2 := k3 j hj 2 (by decide)
  --> u2 : bv j 2 1 = bv j 2 4
  have u3 := k3 j hj 3 (by decide)
  --> u3 : bv j 3 1 = bv j 3 4
  have p0 := piece_pos (v := fun i => bv j 0 i) (a := 0) (b := 4) (d := 1) hf hw v0 u0 u0 (fun x => d 0 (by decide) _) (by decide)
  --> p0 : 0 ≤ ∫ (x : Config 5), w ‖x 4 - x 1‖ * piece (fun i => bv j 0 ↑i) 0 4 1 (bc j 0) 1 (be j 0) 0 f x
  have p1 := piece_pos (v := fun i => bv j 1 i) (a := 2) (b := 1) (d := 4) hf hw v1 u1.symm u1 (fun x n => d 1 (by decide) _ (by rwa [norm_sub_rev])) (by decide)
  --> p1 : 0 ≤ ∫ (x : Config 5), w ‖x 4 - x 1‖ * piece (fun i => bv j 1 ↑i) 2 1 4 (bc j 1) 1 (be j 1) 0 f x
  have p2 := piece_pos (v := fun i => bv j 2 i) (a := 3) (b := 1) (d := 4) hf hw v2 u2.symm u2 (fun x n => d 2 (by decide) _ (by rwa [norm_sub_rev])) (by decide)
  --> p2 : 0 ≤ ∫ (x : Config 5), w ‖x 4 - x 1‖ * piece (fun i => bv j 2 ↑i) 3 1 4 (bc j 2) 1 (be j 2) 0 f x
  have p3 := piece_pos (v := fun i => bv j 3 i) (a := 0) (b := 2) (d := 3) (e := be j 3) (q := 1) hf hw v3 v4 u3 (fun x _ r => (tc_h2 h k c3 r).mono le_rfl (by linarith)) (by decide)
  --> p3 : 0 ≤ ∫ (x : Config 5), w ‖x 4 - x 1‖ * piece (fun i => bv j 3 ↑i) 0 2 3 (bc j 3) (-1) (be j 3) 1 f x
  have I (v a b d c σ e q) : Integrable fun x => w ‖x 4-x 1‖*piece v a b d c σ e q f x := by unfold piece DD; /-> ⊢ Integrable (fun x => w ‖x 4 - x 1‖ * (c * ∑ k, (∑ i, v i * pd (unitOf i k) f x) ^ 2 + (σ / ‖x a - x d‖ - 1 / ‖x a - x b‖ + (e + q / ‖x b - x d‖)) * f x ^ 2)) volume -/ fun_prop
  have ad {f g : Config 5 → ℝ} (a : Integrable f ∧ 0 ≤ ∫ x, f x) (b : Integrable g ∧ 0 ≤ ∫ x, g x) : Integrable (fun x => f x+g x) ∧ 0 ≤ ∫ x, f x+g x :=
    ⟨a.1.add b.1,by rw [integral_add a.1 b.1]; exact add_nonneg a.2 b.2⟩
  have T := ad (ad (And.intro (I _ _ _ _ _ _ _ _) p0) (And.intro (I _ _ _ _ _ _ _ _) p1)) (ad (And.intro (I _ _ _ _ _ _ _ _) p2) (And.intro (I _ _ _ _ _ _ _ _) p3))
  refine T.2.trans (integral_mono T.1 (rest_int hf (by fun_prop) (by fun_prop)) fun x => ?_)
  --> x : Config 5
  --> ⊢ w ‖x 4 - x 1‖ * piece (fun i => bv j 0 ↑i) 0 4 1 (bc j 0) 1 (be j 0) 0 f x + w ‖x 4 - x 1‖ * piece (fun i => bv j 1 ↑i) 2 1 4 (bc j 1) 1 (be j 1) 0 f x + (w ‖x 4 - x 1‖ * piece (fun i => bv j 2 ↑i) 3 1 4 (bc j 2) 1 (be j 2) 0 f x + w ‖x 4 - x 1‖ * piece (fun i => bv j 3 ↑i) 0 2 3 (bc j 3) (-1) (be j 3) 1 f x) ≤ …
  simp only [← mul_add]
  --> ⊢ w ‖x 4 - x 1‖ * (… + … + (… + …)) ≤ …
  refine mul_le_mul_of_nonneg_left ?_ (hw _)
  --> ⊢ … + … ≤ rest f x + (∑ p ∈ range 4, be j p) * f x ^ 2
  have K (p : Fin 5 → ℝ) := k4 j hj (fun i => if i=0 then p 0 else if i=1 then p 1+p 4 else if i=2 then p 2 else p 3)
  --> K : ∀ (p : Fin 5 → ℝ), 0 ≤ ∑ i ∈ range 4, ∑ j_1 ∈ range 4, (if i = 0 then p 0 else if i = 1 then p 1 + p 4 else if i = 2 then p 2 else p 3) * (fun a b => (if a = b then 1 / (2 * if a = 1 then 5506.63564 else ms a) else 0) - ∑ p ∈ range 4, bc j p * bv j p a * bv j p b) i j_1 * if j_1 = 0 then p 0 else if j_1 = 1 then p 1 + p 4 else if j_1 = 2 then p 2 else p 3
  simp [sum_range_succ,ms,u0,u1,u2,u3] at K
  have V : particles.potential x = 1/‖x 0-x 1‖-1/‖x 0-x 2‖-1/‖x 0-x 3‖-1/‖x 0-x 4‖-1/‖x 2-x 1‖-1/‖x 3-x 1‖-1/‖x 4-x 1‖+1/‖x 2-x 3‖+1/‖x 2-x 4‖+1/‖x 3-x 4‖ := by
    have (i : Fin 5) : Iio i=univ.filter (fun j => j < i) := by ext; /-> ⊢ a✝ ∈ Iio i ↔ a✝ ∈ {j | j < i} -/ simp
    simp only [pot_eq,this,sum_filter,Fin.sum_univ_five]
    simp [ch,norm_sub_rev]; /-> ⊢ ‖x 0 - x 1‖⁻¹ + (-1 / ‖x 0 - x 2‖ + -1 / ‖x 1 - x 2‖) + (-1 / ‖x 0 - x 3‖ + -1 / ‖x 1 - x 3‖ + ‖x 2 - x 3‖⁻¹) + (-1 / ‖x 0 - x 4‖ + -1 / ‖x 1 - x 4‖ + ‖x 2 - x 4‖⁻¹ + ‖x 3 - x 4‖⁻¹) = ‖x 0 - x 1‖⁻¹ - ‖x 0 - x 2‖⁻¹ - ‖x 0 - x 3‖⁻¹ - ‖x 0 - x 4‖⁻¹ - ‖x 1 - x 2‖⁻¹ - ‖x 1 - x 3‖⁻¹ - ‖x 1 - x 4‖⁻¹ + ‖x 2 - x 3‖⁻¹ + ‖x 2 - x 4‖⁻¹ + ‖x 3 - x 4‖⁻¹ -/ ring
  simp [piece,rest,V,kinetic,kr,DD,mass_eq,ms,mu,Fin.sum_univ_five,Fin.sum_univ_three,sum_range_succ,u0,u1,u2,u3]
  linear_combination (norm := skip) K (fun i => pd (unitOf i 0) f x)+K (fun i => pd (unitOf i 1) f x)+K (fun i => pd (unitOf i 2) f x)
  apply le_of_eq
  simp only [pd,unitOf,unit]; ring
lemma rest_all (h : Cert.Facts) (k : Rest.Facts) (b0 : 0<bh) {f} (hf : Test f) {w e : ℝ → ℝ} (sw : Slow w) (se : Slow e) (hw : ∀ r, 0 ≤ w r)
    (su : ∀ r, bn*bh ≤ r → w r=0) (he : ∀ j<bn, ∀ r, j*bh ≤ r → r ≤ (j+1)*bh → ∑ p ∈ range 4, be j p ≤ e r) :
    0 ≤ ∫ x, w ‖x 4-x 1‖*(rest f x+e ‖x 4-x 1‖*f x^2) := by
  let W (j : ℕ) := (Set.Ico (j*bh) ((j+1)*bh)).indicator w
  have s j : Slow (W j) := sw.indicator measurableSet_Ico
  have I (j) (_ : j ∈ range bn) := rest_int hf ((s j).comp (A := fun x : Config 5 => ‖x 4-x 1‖) (by fun_prop)) (.const (∑ p ∈ range 4, be j p))
  --> I : ∀ j ∈ range bn, Integrable (fun x => W j ‖x 4 - x 1‖ * (rest f x + (∑ p ∈ range 4, be j p) * f x ^ 2)) volume
  have := sum_nonneg fun j hj => rest_bin h k (mem_range.1 hj) hf (s j) (Set.indicator_nonneg fun r _ => hw r) fun r n => Set.Ico_subset_Icc_self (Set.mem_of_indicator_ne_zero n)
  --> this : 0 ≤ ∑ i ∈ range bn, ∫ (x : Config 5), W i ‖x 4 - x 1‖ * (rest f x + (∑ p ∈ range 4, be i p) * f x ^ 2)
  rw [← integral_finsetSum _ I] at this
  --> this : 0 ≤ ∫ (a : Config 5), ∑ i ∈ range bn, W i ‖a 4 - a 1‖ * (rest f a + (∑ p ∈ range 4, be i p) * f a ^ 2)
  refine this.trans (integral_mono (integrable_finsetSum _ I) (rest_int hf (by fun_prop) (by fun_prop)) fun x => ?_)
  --> x : Config 5  ⊢ ∑ i ∈ range bn, W i ‖x 4 - x 1‖ * (rest f x + (∑ p ∈ range 4, be i p) * f x ^ 2) ≤ …
  have n := norm_nonneg (x 4-x 1)
  --> n : 0 ≤ ‖x 4 - x 1‖
  dsimp only; generalize ‖x 4-x 1‖=r at *
  --> r : ℝ;  n : 0 ≤ r
  --> ⊢ ∑ i ∈ range bn, W i r * (rest f x + (∑ p ∈ range 4, be i p) * f x ^ 2) ≤ w r * (rest f x + e r * f x ^ 2)
  have m (j : ℕ) : r ∈ Set.Ico (j*bh) ((j+1)*bh) ↔ ⌊r/bh⌋₊=j := by
    rw [Nat.floor_eq_iff (by positivity),le_div_iff₀ b0,div_lt_iff₀ b0]; /-> ⊢ r ∈ Set.Ico (↑j * bh) ((↑j + 1) * bh) ↔ ↑j * bh ≤ r ∧ r < (↑j + 1) * bh -/ rfl
  simp only [W,Set.indicator,m,ite_mul,zero_mul,sum_ite_eq,mem_range]
  --> ⊢ (if ⌊r / bh⌋₊ < bn then w r * (rest f x + (∑ p ∈ range 4, be ⌊r / bh⌋₊ p) * f x ^ 2) else 0) ≤ w r * (rest f x + e r * f x ^ 2)
  obtain ⟨l,u⟩ := (m _).2 rfl
  --> l : ↑⌊r / bh⌋₊ * bh ≤ r;  u : r < (↑⌊r / bh⌋₊ + 1) * bh
  split_ifs with c
  --> c : ⌊r / bh⌋₊ < bn
  --> ⊢ w r * (rest f x + (∑ p ∈ range 4, be ⌊r / bh⌋₊ p) * f x ^ 2) ≤ w r * (rest f x + e r * f x ^ 2)
  · have := he _ c r l u.le
    --> this : ∑ p ∈ range 4, be ⌊r / bh⌋₊ p ≤ e r
    have := hw r
    --> this : 0 ≤ w r
    gcongr
  --> c : ¬⌊r / bh⌋₊ < bn  ⊢ 0 ≤ w r * (rest f x + e r * f x ^ 2)
  · rw [su r (le_trans (by gcongr; omega) l),zero_mul]
end
end

-- Module Rad
section
noncomputable section
open QM MeasureTheory Finset Numerics
def dl (a r : ℝ) := √(a/Real.pi)^3*Real.exp (-a*r^2)
def cl (R r : ℝ) := max 0 (min r R)
@[fun_prop] lemma cl_cont (R) : Continuous (cl R) := by unfold cl; /-> ⊢ Continuous fun r => max 0 (min r R) -/ fun_prop
lemma cl_mem {R} (h : 0 ≤ R) (r) : cl R r ∈ Set.Icc 0 R := ⟨le_max_left _ _,max_le h (min_le_right _ _)⟩
lemma cl_lo {R r} (h : 0 ≤ r) (k : r ≤ R) : cl R r=r := by simp [cl,h,k]
lemma cl_hi {R r} (h : 0 ≤ R) (k : R ≤ r) : cl R r=R := by simp [cl,h,k]
lemma cl_bd {R} (h : 0 ≤ R) {f : ℝ → ℝ} (hf : Continuous f) : ∃ K, ∀ r, |f (cl R r)| ≤ K := by
  obtain ⟨K,k⟩ := (isCompact_Icc (a := 0) (b := R)).exists_bound_of_continuousOn hf.continuousOn
  --> K : ℝ;  k : ∀ x ∈ Set.Icc 0 R, ‖f x‖ ≤ K
  exact ⟨K,fun r => k _ (cl_mem h r)⟩
lemma cl_slow {R} (h : 0 ≤ R) {f : ℝ → ℝ} (hf : Continuous f) : Slow fun r => f (cl R r) := by
  obtain ⟨K,k⟩ := cl_bd h hf
  --> K : ℝ;  k : ∀ (r : ℝ), |f (cl R r)| ≤ K
  exact .of_bounded (Continuous.measurable (by fun_prop)) K k
lemma cl_der {R r d : ℝ} (h : 0 ≤ R) {f : ℝ → ℝ} (hr : 0<r) (n : r ≠ R) (hf : HasDerivAt f d r) : HasDerivAt (fun r => f (cl R r)) (if r<R then d else 0) r := by
  split_ifs with c
  --> c : r < R  ⊢ HasDerivAt (fun r => f (cl R r)) d r
  · refine hf.congr_of_eventuallyEq ?_
    --> ⊢ (fun r => f (cl R r)) =ᶠ[nhds r] f
    filter_upwards [Ioo_mem_nhds hr c] with s hs; /-> s : ℝ;  hs : s ∈ Set.Ioo 0 R  ⊢ f (cl R s) = f s -/ rw [cl_lo hs.1.le hs.2.le]
  --> c : ¬r < R  ⊢ HasDerivAt (fun r => f (cl R r)) 0 r
  · refine (hasDerivAt_const r (f R)).congr_of_eventuallyEq ?_
    --> ⊢ (fun r => f (cl R r)) =ᶠ[nhds r] fun x => f R
    filter_upwards [Ioi_mem_nhds (lt_of_le_of_ne (not_lt.1 c) n.symm)] with s hs; /-> s : ℝ;  hs : s ∈ Set.Ioi R  ⊢ f (cl R s) = f R -/ rw [cl_hi h (le_of_lt hs)]
lemma getP {L g d : ℝ → ℝ} {C R0 : ℝ} (hL : ∀ r, HasDerivAt L (g r) r) (dc : Continuous d)
    (da : AntitoneOn d (Set.Ici 0)) (h0 : C<d 0) (hR : 0<R0)
    (hI : ∫ r in 0..R0, r^2*((d r-C)*Real.exp (-2*L r))<0) :
    ∃ (R : ℝ) (P : ℝ → ℝ), 0 ≤ R ∧ R ≤ R0 ∧ Continuous P ∧ P R=0 ∧ d R ≤ C ∧ (∀ r ∈ Set.Icc 0 R, 0 ≤ P r) ∧
      ∀ r>0, HasDerivAt P (d r-C+2*g r*P r-2*(P r/r)) r := by
  have Lc : Continuous L := continuous_iff_continuousAt.2 fun r => (hL r).continuousAt
  let S r := (d r-C)*Real.exp (-2*L r)
  have Sc : Continuous S := by fun_prop
  let q r := ∫ t in 0..r, t^2*S t
  let J r := ∫ t in (0:ℝ)..1, t^2*S (t*r)
  have Jc : Continuous J := intervalIntegral.continuous_parametric_intervalIntegral_of_continuous' (by fun_prop) _ _
  have qJ (r) : q r=r^3*J r := by
    have := intervalIntegral.smul_integral_comp_mul_right (a := 0) (b := 1) (fun t => t^2*S t) r
    --> this : r • ∫ (x : ℝ) in 0..1, (x * r) ^ 2 * S (x * r) = ∫ (x : ℝ) in 0 * r..1 * r, x ^ 2 * S x
    simp only [zero_mul,one_mul,smul_eq_mul] at this
    --> this : r * ∫ (x : ℝ) in 0..1, (x * r) ^ 2 * S (x * r) = ∫ (x : ℝ) in 0..r, x ^ 2 * S x
    simp only [q,J,← this,← intervalIntegral.integral_const_mul]
    --> ⊢ ∫ (x : ℝ) in 0..1, r * ((x * r) ^ 2 * S (x * r)) = ∫ (x : ℝ) in 0..1, r ^ 3 * (x ^ 2 * S (x * r))
    congr 1; ext t; /-> t : ℝ  ⊢ r * ((t * r) ^ 2 * S (t * r)) = r ^ 3 * (t ^ 2 * S (t * r)) -/ ring
  have ic : Continuous fun t => t^2*S t := by fun_prop
  have J0 : 0<J 0 := by
    have := sub_pos.2 h0
    --> this : 0 < d 0 - C
    simp only [J,mul_zero,intervalIntegral.integral_mul_const]
    --> ⊢ 0 < (∫ (x : ℝ) in 0..1, x ^ 2) * S 0
    exact mul_pos (by norm_num) (by positivity)
  have J1 : J R0<0 := by
    have : q R0<0 := hI
    rw [qJ] at this; by_contra! c; /-> this : R0 ^ 3 * J R0 < 0;  c : 0 ≤ J R0  ⊢ False -/ exact absurd this (not_lt.2 (by positivity))
  obtain ⟨R,⟨r0,r1⟩,z⟩ := intermediate_value_Ioo' hR.le Jc.continuousOn ⟨J1,J0⟩
  --> R : ℝ;  z : J R = 0;  r0 : 0 < R;  r1 : R < R0
  have qz : q R=0 := by rw [qJ,z,mul_zero]
  have Pe (r) : r*J r/Real.exp (-2*L r)=q r/(r^2*Real.exp (-2*L r)) := by
    rw [qJ]; by_cases h : r=0
    --> h : r = 0  ⊢ r * J r / Real.exp (-2 * L r) = r ^ 3 * J r / (r ^ 2 * Real.exp (-2 * L r))
    · simp [h]
    --> h : ¬r = 0  ⊢ r * J r / Real.exp (-2 * L r) = r ^ 3 * J r / (r ^ 2 * Real.exp (-2 * L r))
    · field_simp
  refine ⟨R,fun r => r*J r/Real.exp (-2*L r),r0.le,r1.le,by fun_prop (disch := intros; positivity),by simp [z],?_,fun r hr => ?_,fun r hr => ?_⟩
  --> ⊢ d R ≤ C
  · by_contra! c
    --> c : C < d R  ⊢ False
    refine (intervalIntegral.intervalIntegral_pos_of_pos_on (ic.intervalIntegrable _ _) (fun t ht => ?_) r0).ne' qz
    --> t : ℝ;  ht : t ∈ Set.Ioo 0 R  ⊢ 0 < t ^ 2 * S t
    have := sub_pos.2 (c.trans_le (da ht.1.le r0.le ht.2.le))
    --> this : 0 < d t - C
    have := ht.1
    --> this : 0 < t
    positivity
  --> r : ℝ;  hr : r ∈ Set.Icc 0 R  ⊢ 0 ≤ (fun r => r * J r / Real.exp (-2 * L r)) r
  · simp only [Pe]
    --> ⊢ 0 ≤ q r / (r ^ 2 * Real.exp (-2 * L r))
    refine div_nonneg ?_ (by positivity)
    --> ⊢ 0 ≤ q r
    rcases le_total C (d r) with c|c
    --> c : C ≤ d r
    · refine intervalIntegral.integral_nonneg hr.1 fun t ht => ?_
      --> t : ℝ;  ht : t ∈ Set.Icc 0 r  ⊢ 0 ≤ t ^ 2 * S t
      have := sub_nonneg.2 (c.trans (da ht.1 hr.1 ht.2))
      --> this : 0 ≤ d t - C
      positivity
    --> c : d r ≤ C
    · have e : q r+_=q R := intervalIntegral.integral_add_adjacent_intervals (ic.intervalIntegrable 0 r) (ic.intervalIntegrable r R)
      --> e : q r + ∫ (x : ℝ) in r..R, x ^ 2 * S x = q R
      have : 0 ≤ ∫ t in r..R, -(t^2*S t) := intervalIntegral.integral_nonneg hr.2 fun t ht => neg_nonneg.2 <|
        mul_nonpos_of_nonneg_of_nonpos (sq_nonneg _) (mul_nonpos_of_nonpos_of_nonneg (sub_nonpos.2 ((da hr.1 (hr.1.trans ht.1) ht.1).trans c)) (Real.exp_pos _).le)
      rw [intervalIntegral.integral_neg] at this; /-> this : 0 ≤ -∫ (x : ℝ) in r..R, x ^ 2 * S x -/ linarith
  --> r : ℝ;  hr : r > 0
  --> ⊢ HasDerivAt (fun r => r * J r / Real.exp (-2 * L r)) (d r - C + 2 * g r * (fun r => r * J r / Real.exp (-2 * L r)) r - 2 * ((fun r => r * J r / Real.exp (-2 * L r)) r / r)) r
  · simp only [Pe]
    --> ⊢ HasDerivAt (fun r => q r / (r ^ 2 * Real.exp (-2 * L r))) (d r - C + 2 * g r * (q r / (r ^ 2 * Real.exp (-2 * L r))) - 2 * (q r / (r ^ 2 * Real.exp (-2 * L r)) / r)) r
    have dq : HasDerivAt q (r^2*S r) r := (ic.integral_hasStrictDerivAt 0 r).hasDerivAt
    refine (dq.fun_div ((hasDerivAt_pow 2 r).fun_mul ((hL r).const_mul (-2)).exp) (by positivity)).congr_deriv ?_
    --> ⊢ (r ^ 2 * S r * (r ^ 2 * Real.exp (-2 * L r)) - q r * (↑2 * r ^ (2 - 1) * Real.exp (-2 * L r) + r ^ 2 * (Real.exp (-2 * L r) * (-2 * g r)))) / (r ^ 2 * Real.exp (-2 * L r)) ^ 2 = … - …
    simp only [S]; generalize he : Real.exp (-2*L r)=e
    --> e : ℝ;  he : Real.exp (-2 * L r) = e
    --> ⊢ (r ^ 2 * ((d r - C) * e) * (r ^ 2 * e) - q r * (↑2 * r ^ (2 - 1) * e + r ^ 2 * (e * (-2 * g r)))) / (r ^ 2 * e) ^ 2 = d r - C + 2 * g r * (q r / (r ^ 2 * e)) - 2 * (q r / (r ^ 2 * e) / r)
    have : 0<e := he ▸ Real.exp_pos _
    norm_num; field_simp; /-> ⊢ r ^ 3 * (d r - C) * e - q r * 2 * (1 + -(r * g r)) = r * (r ^ 2 * (d r - C) * e + q r * 2 * g r) - q r * 2 -/ ring
structure Pack (F P d W : ℝ → ℝ) (m C R0 : ℝ) : Prop where
  tF : Tempered F
  sP : Slow P
  pos : ∀ r, 0 ≤ F r
  bF : ∃ K, ∀ r, |F r| ≤ K
  bP : ∃ K, ∀ r, |P r| ≤ K
  supp : ∀ r, R0 ≤ r → F r=0
  der : ∀ r>0, HasDerivAt F (-2*P r) r
  ineq : ∀ (A : Space) (u : Space → ℝ), Test u → 0 ≤ ∫ y, (F ‖y-A‖*(gradSq u y+(W ‖y-A‖-2*m/‖y-A‖)*u y^2)-2*P ‖y-A‖*u y*(∑ k, nv (y-A) k*pd (unit k) u y)+(C-d ‖y-A‖)*u y^2)
lemma getPack {L g g' d W : ℝ → ℝ} {m C R0 : ℝ} (hL : ∀ r, HasDerivAt L (g r) r) (hg : ∀ r, HasDerivAt g (g' r) r)
    (sW : Slow W) (sd : Slow d) (hW : ∀ r>0, g' r=g r^2-W r+2*m/r-2*g r/r) (dc : Continuous d)
    (da : AntitoneOn d (Set.Ici 0)) (h0 : C<d 0) (hR : 0<R0)
    (hI : ∫ r in 0..R0, r^2*((d r-C)*Real.exp (-2*L r))<0) : ∃ F P, Pack F P d W m C R0 := by
  obtain ⟨R,p,r0,r1,pc,pz,dR,pp,dp⟩ := getP hL dc da h0 hR hI
  --> R : ℝ;  p : ℝ → ℝ;  r0 : 0 ≤ R;  r1 : R ≤ R0;  pc : Continuous p;  pz : p R = 0;  dR : d R ≤ C
  --> pp : ∀ r ∈ Set.Icc 0 R, 0 ≤ p r
  --> dp : ∀ r > 0, HasDerivAt p (d r - C + 2 * g r * p r - 2 * (p r / r)) r
  have gc : Continuous g := continuous_iff_continuousAt.2 fun r => (hg r).continuousAt
  let f r := -2*∫ t in R..r, p t
  have df r : HasDerivAt f (-2*p r) r := (pc.integral_hasStrictDerivAt R r).hasDerivAt.const_mul _
  have fc : Continuous f := continuous_iff_continuousAt.2 fun r => (df r).continuousAt
  have fz : f R=0 := by simp [f]
  obtain ⟨F,eF⟩ : ∃ F, F=fun r => f (cl R r) := ⟨_,rfl⟩
  obtain ⟨P,eP⟩ : ∃ F, F=fun r => p (cl R r) := ⟨_,rfl⟩
  obtain ⟨G,eG⟩ : ∃ F, F=fun r => g (cl R r) := ⟨_,rfl⟩
  have sP : Slow P := eP ▸ cl_slow r0 pc
  have sG : Slow G := eG ▸ cl_slow r0 gc
  have sF : Slow F := eF ▸ cl_slow r0 fc
  have Fp r : 0 ≤ F r := by
    have := intervalIntegral.integral_nonneg (μ := volume) (cl_mem r0 r).2 fun t ht => pp t ⟨(cl_mem r0 r).1.trans ht.1,ht.2⟩
    --> this : 0 ≤ ∫ (u : ℝ) in cl R r..R, p u
    simp only [eF,f]; rw [intervalIntegral.integral_symm]; /-> ⊢ 0 ≤ -2 * -∫ (x : ℝ) in cl R r..R, p x -/ linarith
  refine ⟨F,P,?_,sP,Fp,eF ▸ cl_bd r0 fc,eP ▸ cl_bd r0 pc,fun r hr => by simp only [eF,cl_hi r0 (r1.trans hr),fz],fun r hr => ?_,fun A u hu => ?_⟩
  --> ⊢ Tempered F
  · have c1 : ContDiff ℝ 1 f := contDiff_one_iff_deriv.2 ⟨fun r => (df r).differentiableAt,by rw [funext fun r => (df r).deriv]; /-> ⊢ Continuous fun r => -2 * p r -/ fun_prop⟩
    obtain ⟨K,k⟩ := c1.locallyLipschitz.locallyLipschitzOn.exists_lipschitzOnWith_of_compact (isCompact_Icc (a := 0) (b := R))
    --> K : NNReal;  k : LipschitzOnWith K f (Set.Icc 0 R)
    have l : LipschitzWith 1 (cl R) := (LipschitzWith.id.min_const R).const_max 0
    rw [eF]
    --> ⊢ Tempered fun r => f (cl R r)
    exact .of_lipschitz (lipschitzOnWith_univ.1 (k.comp l.lipschitzOnWith fun r _ => cl_mem r0 r))
  --> r : ℝ;  hr : r > 0  ⊢ HasDerivAt F (-2 * P r) r
  · have Pc : Continuous P := by rw [eP]; /-> ⊢ Continuous fun r => p (cl R r) -/ fun_prop
    refine ((Pc.integral_hasStrictDerivAt R r).hasDerivAt.const_mul (-2)).congr_of_eventuallyEq ?_
    --> ⊢ F =ᶠ[nhds r] fun y => -2 * ∫ (x : ℝ) in R..y, P x
    filter_upwards [Ioi_mem_nhds hr] with s hs
    --> s : ℝ;  hs : s ∈ Set.Ioi 0  ⊢ F s = -2 * ∫ (x : ℝ) in R..s, P x
    simp only [eF,f,eP]; congr 1
    --> ⊢ ∫ (t : ℝ) in R..cl R s, p t = ∫ (r : ℝ) in R..s, p (cl R r)
    rcases le_total s R with c|c
    --> c : s ≤ R
    · rw [cl_lo (le_of_lt hs) c]
      --> ⊢ ∫ (t : ℝ) in R..s, p t = ∫ (r : ℝ) in R..s, p (cl R r)
      refine intervalIntegral.integral_congr fun t ht => ?_
      --> t : ℝ;  ht : t ∈ Set.uIcc R s  ⊢ p t = p (cl R t)
      rw [Set.uIcc_of_ge c] at ht; /-> ht : t ∈ Set.Icc s R -/ simp only [cl_lo ((le_of_lt hs).trans ht.1) ht.2]
    --> c : R ≤ s
    · rw [cl_hi r0 c,intervalIntegral.integral_same,intervalIntegral.integral_congr (g := fun _ => 0)]
      --> ⊢ 0 = ∫ (x : ℝ) in R..s, 0
      · simp
      --> ⊢ Set.EqOn (fun r => p (cl R r)) (fun x => 0) (Set.uIcc R s)
      intro t ht; rw [Set.uIcc_of_le c] at ht; /-> t : ℝ;  ht : t ∈ Set.Icc R s  ⊢ (fun r => p (cl R r)) t = (fun x => 0) t -/ simp only [cl_hi r0 ht.1,pz]
  --> A : Space;  u : Space → ℝ;  hu : Test u
  --> ⊢ 0 ≤ ∫ (y : Space), F ‖y - A‖ * (gradSq u y + (W ‖y - A‖ - 2 * m / ‖y - A‖) * u y ^ 2) - 2 * P ‖y - A‖ * u y * ∑ k, nv (y - A) k * pd (unit k) u y + (C - d ‖y - A‖) * u y ^ 2
  obtain ⟨S,eS⟩ : ∃ S, S=(Set.Iio R).indicator fun r => d r-C := ⟨_,rfl⟩
  have sS : Slow S := eS ▸ Slow.indicator (by fun_prop) measurableSet_Iio
  have N := nul_rad A (G := fun r => F r*G r+P r) (D := fun r => S r+F r*(G r^2-W r+2*m/r)) R (by rw [eF,eG,eP]; fun_prop) (fun r hr n => by
    --> r : ℝ;  hr : r > 0;  n : r ≠ R
    --> ⊢ HasDerivAt (fun r => F r * G r + P r) (S r + F r * (G r ^ 2 - W r + 2 * m / r) - 2 * ((F r * G r + P r) / r)) r
    simp only [eF,eG,eP,eS,Set.indicator,Set.mem_Iio]
    --> ⊢ HasDerivAt (fun r => f (cl R r) * g (cl R r) + p (cl R r)) ((if r < R then d r - C else 0) + f (cl R r) * (g (cl R r) ^ 2 - W r + 2 * m / r) - 2 * ((f (cl R r) * g (cl R r) + p (cl R r)) / r)) r
    refine (cl_der r0 hr n (((df r).fun_mul (hg r)).fun_add (dp r hr))).congr_deriv ?_
    --> ⊢ (if r < R then -2 * p r * g r + f r * g' r + (d r - C + 2 * g r * p r - 2 * (p r / r)) else 0) = … - …
    split_ifs with c
    --> c : r < R  ⊢ … = d r - C + … - …
    · rw [cl_lo hr.le c.le,hW r hr]; /-> ⊢ -2 * p r * g r + f r * (g r ^ 2 - W r + 2 * m / r - 2 * g r / r) + … = d r - C + f r * (g r ^ 2 - W r + 2 * m / r) - 2 * ((f r * g r + p r) / r) -/ ring
    --> c : ¬r < R
    --> ⊢ 0 = 0 + f (cl R r) * (g (cl R r) ^ 2 - W r + 2 * m / r) - 2 * ((f (cl R r) * g (cl R r) + p (cl R r)) / r)
    · simp [cl_hi r0 (not_lt.1 c),fz,pz]) (by fun_prop) (by fun_prop) (w := fun y => -u y^2) (by fun_prop)
  --> N : Nul fun y => (S ‖y - A‖ + F ‖y - A‖ * (G ‖y - A‖ ^ 2 - W ‖y - A‖ + 2 * m / ‖y - A‖)) * -u y ^ 2 + (F ‖y - A‖ * G ‖y - A‖ + P ‖y - A‖) * ∑ k, nv (y - A) k * pd (unit k) (fun y => -u y ^ 2) y
  have sn (k) : Slow fun y => nv (y-A) k := (nv_slow k).comp (by fun_prop)
  refine N.le (g := fun _ => 0) ⟨by simp,by simp⟩ (by fun_prop) ?_
  --> ⊢ ∀ᵐ (x : Space), (S ‖x - A‖ + F ‖x - A‖ * (G ‖x - A‖ ^ 2 - W ‖x - A‖ + 2 * m / ‖x - A‖)) * -u x ^ 2 + (F ‖x - A‖ * G ‖x - A‖ + P ‖x - A‖) * ∑ k, nv (x - A) k * pd (unit k) (fun y => -u y ^ 2) x + 0 ≤ F ‖x - A‖ * (gradSq u x + (W ‖x - A‖ - 2 * m / ‖x - A‖) * u x ^ 2) - 2 * P ‖x - A‖ * u x * ∑ k, nv (x - A) k * pd (unit k) u x + (C - d ‖x - A‖) * u x ^ 2
  filter_upwards [volume.ae_ne A] with y hy
  --> y : Space;  hy : y ≠ A
  --> ⊢ (S ‖y - A‖ + F ‖y - A‖ * (G ‖y - A‖ ^ 2 - W ‖y - A‖ + 2 * m / ‖y - A‖)) * -u y ^ 2 + (F ‖y - A‖ * G ‖y - A‖ + P ‖y - A‖) * ∑ k, nv (y - A) k * pd (unit k) (fun y => -u y ^ 2) y + 0 ≤ F ‖y - A‖ * (gradSq u y + (W ‖y - A‖ - 2 * m / ‖y - A‖) * u y ^ 2) - 2 * P ‖y - A‖ * u y * ∑ k, nv (y - A) k * pd (unit k) u y + (C - d ‖y - A‖) * u y ^ 2
  have e := nv_sq (sub_ne_zero.2 hy)
  --> e : nv (y - A) 0 ^ 2 + nv (y - A) 1 ^ 2 + nv (y - A) 2 ^ 2 = 1
  have n := norm_nonneg (y-A)
  --> n : 0 ≤ ‖y - A‖
  simp only [pd_neg,pd_pow (hu.smooth.differentiable (by simp) y),gradSq]
  --> ⊢ … + (F ‖y - A‖ * G ‖y - A‖ + P ‖y - A‖) * ∑ x, nv (y - A) x * -(↑2 * u y ^ (2 - 1) * pd (unit x) u y) + 0 ≤ F ‖y - A‖ * (∑ k, pd (unit k) u y ^ 2 + …) - … + (C - d ‖y - A‖) * u y ^ 2
  generalize ‖y-A‖=r at *
  --> r : ℝ;  n : 0 ≤ r
  --> ⊢ (S r + F r * (G r ^ 2 - W r + 2 * m / r)) * -u y ^ 2 + (F r * G r + P r) * … + 0 ≤ F r * (∑ k, pd (unit k) u y ^ 2 + (W r - 2 * m / r) * u y ^ 2) - 2 * P r * u y * ∑ k, nv (y - A) k * pd (unit k) u y + (C - d r) * u y ^ 2
  have a : d r-C ≤ S r := by
    simp only [eS,Set.indicator,Set.mem_Iio]; split_ifs with c
    --> c : r < R  ⊢ d r - C ≤ d r - C
    · rfl
    --> c : ¬r < R  ⊢ d r - C ≤ 0
    · linarith [da r0 n (not_lt.1 c)]
  have b : 0 ≤ F r*∑ k, (pd (unit k) u y+G r*nv (y-A) k*u y)^2 := mul_nonneg (Fp r) (by positivity)
  simp only [Fin.sum_univ_three,Nat.cast_ofNat,Nat.reduceSub] at b ⊢
  --> b : 0 ≤ F r * ((pd (unit 0) u y + G r * nv (y - A) 0 * u y) ^ 2 + (pd (unit 1) u y + G r * nv (y - A) 1 * u y) ^ 2 + (pd (unit 2) u y + G r * nv (y - A) 2 * u y) ^ 2)
  --> ⊢ … + (F r * G r + P r) * (nv (y - A) 0 * -(2 * u y ^ 1 * pd (unit 0) u y) + nv (y - A) 1 * -(2 * u y ^ 1 * pd (unit 1) u y) + nv (y - A) 2 * -(2 * u y ^ 1 * pd (unit 2) u y)) + 0 ≤ F r * (pd (unit 0) u y ^ 2 + pd (unit 1) u y ^ 2 + pd (unit 2) u y ^ 2 + (W r - 2 * m / r) * u y ^ 2) - 2 * P r * u y * (nv (y - A) 0 * pd (unit 0) u y + nv (y - A) 1 * pd (unit 1) u y + nv (y - A) 2 * pd (unit 2) u y) + (C - d r) * u y ^ 2
  linear_combination b+u y^2*a+F r*G r^2*u y^2*e
end
end

-- Module Ode
def Ode.Facts : Prop :=
  (((0 : ℝ) < (Numerics.«bh»)) ∧ ((0 : ℕ) < (Numerics.«bn»))) ∧
  (∀ «j» : ℕ, «j» < (Numerics.«bn») → (∀ «i» : ℕ, «i» < (400 : ℕ) → (((0 : ℝ) ≤ (Numerics.«mun» + (Numerics.«klo» (Numerics.«gp» «j» «i») (Numerics.«gp» «j» («i» + (1 : ℕ)))))) ∧ ((∑ «p» ∈ Finset.range (4 : ℕ), (Numerics.«be» «j» «p»)) ≤ ((-(Numerics.«EU»)) - ((((Numerics.«mun» + (Numerics.«khi» (Numerics.«gp» «j» «i») (Numerics.«gp» «j» («i» + (1 : ℕ))))) ^ (2 : ℕ)) - (Numerics.«dlo» (Numerics.«gp» «j» «i») (Numerics.«gp» «j» («i» + (1 : ℕ))))) / ((2 : ℝ) * Numerics.«mun»))))))) ∧
  (((1 : ℝ) / ((4 : ℝ) * Real.pi)) < ((1209200000 : ℝ) * Numerics.«NN»)) ∧
  ((0 : ℕ) < (Numerics.«nq»)) ∧
  True
section
noncomputable section
open QM MeasureTheory Finset Numerics
def gg (r : ℝ) := mu+∑ i ∈ range 14, kc i*r^(kp i+1)
def WW (r : ℝ) := gg r^2-∑ i ∈ range 14, kc i*(kp i+3)*r^kp i
lemma mu_pos : 0 < mu := by norm_num [mu]
lemma mun_eq : mun=mu := rfl
lemma WW_slow : Slow WW := by unfold WW gg; /-> ⊢ Slow fun r => (mu + ∑ i ∈ range 14, kc i * r ^ (kp i + 1)) ^ 2 - ∑ i ∈ range 14, kc i * (↑(kp i) + 3) * r ^ kp i -/ fun_prop
lemma LL_der (r) : HasDerivAt LL (gg r) r :=
  (hasDerivAt_const_mul mu).fun_add (.fun_sum fun i _ => ((hasDerivAt_pow _ r).const_mul _).congr_deriv (by push_cast; /-> ⊢ kc i / (↑(kp i) + 2) * ((↑(kp i) + 2) * r ^ (kp i + 1)) = kc i * r ^ (kp i + 1) -/ field_simp))
lemma ode_bin (h : Ode.Facts) (j) (hj : j<bn) (r : ℝ) (l : j*bh ≤ r) (u : r ≤ (j+1)*bh) : 0 ≤ gg r ∧ ∑ p ∈ range 4, be j p ≤ -EU-WW r/(2*mu) := by
  obtain ⟨⟨b0,_⟩,k,-⟩ := h
  --> b0 : 0 < bh;  right✝ : 0 < bn
  --> k : ∀ j < bn, ∀ i < 400, 0 ≤ mun + klo (gp j i) (gp j (i + 1)) ∧ ∑ p ∈ range 4, be j p ≤ -EU - ((mun + khi (gp j i) (gp j (i + 1))) ^ 2 - dlo (gp j i) (gp j (i + 1))) / (2 * mun)
  obtain ⟨i,hi,a,b⟩ := exists_mesh_cell (x := r) (m := 400) (gp j) (by norm_num) ⟨by simpa [gp],by simp [gp]; /-> ⊢ r ≤ ↑j * bh + 400 * (bh / 400) -/ linarith⟩
  --> i : ℕ;  hi : i < 400;  a : gp j i ≤ r;  b : r ≤ gp j (i + 1)
  have z : 0 ≤ gp j i := by unfold gp; /-> ⊢ 0 ≤ ↑j * bh + ↑i * (bh / 400) -/ positivity
  obtain ⟨p,q⟩ := k j hj i hi
  --> p : 0 ≤ mun + klo (gp j i) (gp j (i + 1))
  --> q : ∑ p ∈ range 4, be j p ≤ -EU - ((mun + khi (gp j i) (gp j (i + 1))) ^ 2 - dlo (gp j i) (gp j (i + 1))) / (2 * mun)
  have g0 : 0 ≤ gg r := p.trans (add_le_add le_rfl (sum_le_sum fun _ _ => (mono_b _ _ z a b).1))
  refine ⟨g0,q.trans (sub_le_sub_left (div_le_div_of_nonneg_right (sub_le_sub (pow_le_pow_left₀ g0 ?_ 2) ?_) (by linarith [mu_pos,mun_eq])) _)⟩
  --> ⊢ gg r ≤ mun + khi (gp j i) (gp j (i + 1))
  · exact add_le_add le_rfl (sum_le_sum fun _ _ => (mono_b _ _ z a b).2)
  --> ⊢ dlo (gp j i) (gp j (i + 1)) ≤ ∑ i ∈ range 14, kc i * (↑(kp i) + 3) * r ^ kp i
  · exact sum_le_sum fun _ _ => (mono_b _ _ z a b).1
lemma dl_slow {a} (h : 0<a) : Slow (dl a) := by
  have : Tempered fun r : ℝ => Real.exp (-a*r^2) := Tempered.exp (by fun_prop) 0 fun r => by nlinarith [sq_nonneg r]
  exact this.slow.const_mul _
lemma dl_int {a} (h : 0<a) : ∫ r in Set.Ioi 0, r^2*dl a r=1/(4*Real.pi) := by
  have := integral_rpow_mul_exp_neg_mul_rpow (p := 2) (q := 2) (by norm_num) (by norm_num) h
  --> this : ∫ (x : ℝ) in Set.Ioi 0, x ^ 2 * Real.exp (-a * x ^ 2) = a ^ (-(2 + 1) / 2) * (1 / 2) * Real.Gamma ((2 + 1) / 2)
  simp only [Real.rpow_two] at this
  simp only [dl,mul_left_comm (_^2),integral_const_mul]
  --> ⊢ √(a / Real.pi) ^ 3 * ∫ (a_1 : ℝ) in Set.Ioi 0, a_1 ^ 2 * Real.exp (-a * a_1 ^ 2) = 1 / (4 * Real.pi)
  rw [this,neg_div,show ((2:ℝ)+1)/2=1/2+1 by norm_num,Real.Gamma_add_one (by norm_num),Real.Gamma_one_half_eq,Real.rpow_neg h.le,Real.rpow_add_one h.ne',← Real.sqrt_eq_rpow,pow_succ,Real.sq_sqrt (by positivity),Real.sqrt_div h.le]
  --> ⊢ a / Real.pi * (√a / √Real.pi) * ((√a * a)⁻¹ * (1 / 2) * (1 / 2 * √Real.pi)) = 1 / (4 * Real.pi)
  field_simp; /-> ⊢ 4 = 2 ^ 2 -/ norm_num
lemma ode_pack (h : Ode.Facts) {a} (ha : 0<a) (h0 : 1209200000<dl a 0) : ∃ F P, Pack F P (dl a) WW mu 1209200000 (bn*bh) := by
  have ⟨⟨b0,n0⟩,_,k,q0,_⟩ := h
  --> b0 : 0 < bh;  n0 : 0 < bn
  --> left✝ : ∀ j < bn, ∀ i < 400, 0 ≤ mun + klo (gp j i) (gp j (i + 1)) ∧ ∑ p ∈ range 4, be j p ≤ -EU - ((mun + khi (gp j i) (gp j (i + 1))) ^ 2 - dlo (gp j i) (gp j (i + 1))) / (2 * mun)
  --> k : 1 / (4 * Real.pi) < 1209200000 * NN;  q0 : 0 < nq;  right✝ : True
  have R0 : 0<bn*bh := by positivity
  have Lc : Continuous LL := by unfold LL; /-> ⊢ Continuous fun r => mun * r + ∑ i ∈ range 14, kc i / (↑(kp i) + 2) * r ^ (kp i + 2) -/ fun_prop
  have dc : Continuous (dl a) := by unfold dl; /-> ⊢ Continuous fun r => √(a / Real.pi) ^ 3 * Real.exp (-a * r ^ 2) -/ fun_prop
  have dp r : 0 ≤ r^2*dl a r := by unfold dl; /-> ⊢ 0 ≤ r ^ 2 * (√(a / Real.pi) ^ 3 * Real.exp (-a * r ^ 2)) -/ positivity
  have M : MonotoneOn LL (Set.Icc 0 (bn*bh)) := monotoneOn_of_hasDerivWithinAt_nonneg (convex_Icc _ _) Lc.continuousOn (fun r _ => (LL_der r).hasDerivWithinAt) fun r hr => by
    --> r : ℝ;  hr : r ∈ interior (Set.Icc 0 (↑bn * bh))  ⊢ 0 ≤ gg r
    have hr := interior_subset hr
    --> hr : r ∈ Set.Icc 0 (↑bn * bh)
    obtain ⟨j,hj,l,u⟩ := cell n0 hr.1 hr.2
    --> j : ℕ;  hj : j < bn;  l : ↑j * bh ≤ r;  u : r ≤ (↑j + 1) * bh
    exact (ode_bin h j hj r l u).1
  refine getPack LL_der (fun r => (HasDerivAt.fun_sum fun i _ => (hasDerivAt_pow (kp i+1) r).const_mul (kc i)).const_add mu) WW_slow (dl_slow ha) (fun r hr => ?_) dc (fun x hx y _ l => ?_) h0 R0 ?_
  --> r : ℝ;  hr : r > 0
  --> ⊢ ∑ i ∈ range 14, kc i * (↑(kp i + 1) * r ^ (kp i + 1 - 1)) = gg r ^ 2 - WW r + 2 * mu / r - 2 * gg r / r
  · have : ∑ i ∈ range 14, kc i*((kp i+1:ℕ)*r^(kp i+1-1))=∑ i ∈ range 14, kc i*(kp i+3)*r^kp i-2/r*∑ i ∈ range 14, kc i*r^(kp i+1) := by
      rw [mul_sum,← sum_sub_distrib]; refine sum_congr rfl fun i _ => ?_
      --> i : ℕ;  x✝ : i ∈ range 14
      --> ⊢ kc i * (↑(kp i + 1) * r ^ (kp i + 1 - 1)) = kc i * (↑(kp i) + 3) * r ^ kp i - 2 / r * (kc i * r ^ (kp i + 1))
      push_cast; field_simp; /-> ⊢ kc i * (↑(kp i) + 1) * r ^ kp i * r = kc i * (r ^ kp i * (↑(kp i) + 3) * r - 2 * r ^ (kp i + 1)) -/ ring
    rw [this,WW,gg]; /-> ⊢ ∑ i ∈ range 14, kc i * (↑(kp i) + 3) * r ^ kp i - 2 / r * ∑ i ∈ range 14, kc i * r ^ (kp i + 1) = (mu + ∑ i ∈ range 14, kc i * r ^ (kp i + 1)) ^ 2 - ((mu + ∑ i ∈ range 14, kc i * r ^ (kp i + 1)) ^ 2 - ∑ i ∈ range 14, kc i * (↑(kp i) + 3) * r ^ kp i) + 2 * mu / r - 2 * (mu + ∑ i ∈ range 14, kc i * r ^ (kp i + 1)) / r -/ ring
  --> x : ℝ;  hx : x ∈ Set.Ici 0;  y : ℝ;  x✝ : y ∈ Set.Ici 0;  l : x ≤ y  ⊢ dl a y ≤ dl a x
  · have : 0 ≤ x := hx
    simp only [dl,neg_mul]; /-> ⊢ √(a / Real.pi) ^ 3 * Real.exp (-(a * y ^ 2)) ≤ √(a / Real.pi) ^ 3 * Real.exp (-(a * x ^ 2)) -/ gcongr
  --> ⊢ ∫ (r : ℝ) in 0..↑bn * bh, r ^ 2 * ((dl a r - 1209200000) * Real.exp (-2 * LL r)) < 0
  have A : ∫ r in 0..bn*bh, r^2*dl a r*Real.exp (-2*LL r) ≤ 1/(4*Real.pi) := by
    refine (intervalIntegral.integral_mono_on (g := fun r => r^2*dl a r) R0.le (Continuous.intervalIntegrable (by fun_prop) _ _) (Continuous.intervalIntegrable (by fun_prop) _ _) fun r hr => ?_).trans ?_
    --> r : ℝ;  hr : r ∈ Set.Icc 0 (↑bn * bh)  ⊢ r ^ 2 * dl a r * Real.exp (-2 * LL r) ≤ r ^ 2 * dl a r
    · have := M ⟨le_rfl,R0.le⟩ hr hr.1
      --> this : LL 0 ≤ LL r
      have z : LL 0=0 := by simp [LL]
      exact mul_le_of_le_one_right (dp r) (Real.exp_le_one_iff.2 (by linarith))
    --> ⊢ ∫ (u : ℝ) in 0..↑bn * bh, u ^ 2 * dl a u ≤ 1 / (4 * Real.pi)
    rw [← dl_int ha,intervalIntegral.integral_of_le R0.le]
    --> ⊢ ∫ (x : ℝ) in Set.Ioc 0 (↑bn * bh), x ^ 2 * dl a x ∂volume ≤ ∫ (r : ℝ) in Set.Ioi 0, r ^ 2 * dl a r
    exact setIntegral_mono_set (Integrable.of_integral_ne_zero (by rw [dl_int ha]; positivity)) (.of_forall dp) (.of_forall Set.Ioc_subset_Ioi_self)
  have B : NN ≤ ∫ r in 0..bn*bh, r^2*Real.exp (-2*LL r) := by
    have c : Continuous fun r => r^2*Real.exp (-2*LL r) := by fun_prop
    have e : nq*dh=bn*bh := by unfold dh; /-> ⊢ ↑nq * (↑bn * bh / ↑nq) = ↑bn * bh -/ field_simp
    have d0 : 0<dh := by unfold dh; /-> ⊢ 0 < ↑bn * bh / ↑nq -/ positivity
    have := intervalIntegral.sum_integral_adjacent_intervals (μ := volume) (a := fun i : ℕ => i*dh) (n := nq) fun _ _ => c.intervalIntegrable _ _
    --> this : ∑ k ∈ range nq, ∫ (x : ℝ) in ↑k * dh..↑(k + 1) * dh, x ^ 2 * Real.exp (-2 * LL x) = ∫ (x : ℝ) in ↑0 * dh..↑nq * dh, x ^ 2 * Real.exp (-2 * LL x)
    push_cast at this; rw [zero_mul,e] at this
    --> this : ∑ x ∈ range nq, ∫ (x : ℝ) in ↑x * dh..(↑x + 1) * dh, x ^ 2 * Real.exp (-2 * LL x) = ∫ (x : ℝ) in 0..↑bn * bh, x ^ 2 * Real.exp (-2 * LL x)
    rw [← this,NN]; refine sum_le_sum fun i hi => ?_
    --> i : ℕ;  hi : i ∈ range nq
    --> ⊢ dh * ((↑i * dh) ^ 2 * Real.exp (-2 * LL ((↑i + 1) * dh))) ≤ ∫ (x : ℝ) in ↑i * dh..(↑i + 1) * dh, x ^ 2 * Real.exp (-2 * LL x)
    have i1 : (i:ℝ)+1 ≤ nq := by exact_mod_cast mem_range.1 hi
    have i2 : (i+1)*dh ≤ bn*bh := by nlinarith
    have i0 : 0 ≤ i*dh := by positivity
    refine le_trans (le_of_eq ?_) (intervalIntegral.integral_mono_on (f := fun _ => (i*dh)^2*Real.exp (-2*LL ((i+1)*dh))) (by linarith) intervalIntegrable_const (c.intervalIntegrable _ _) fun r ⟨l,u⟩ => ?_)
    --> ⊢ … = ∫ (u : ℝ) in ↑i * dh..(↑i + 1) * dh, (↑i * dh) ^ 2 * Real.exp (-2 * LL ((↑i + 1) * dh))
    · rw [intervalIntegral.integral_const,smul_eq_mul]; /-> ⊢ … = ((↑i + 1) * dh - ↑i * dh) * ((↑i * dh) ^ 2 * Real.exp (-2 * LL ((↑i + 1) * dh))) -/ ring
    --> r : ℝ;  x✝ : r ∈ Set.Icc (↑i * dh) ((↑i + 1) * dh);  l : ↑i * dh ≤ r;  u : r ≤ (↑i + 1) * dh
    --> ⊢ (↑i * dh) ^ 2 * Real.exp (-2 * LL ((↑i + 1) * dh)) ≤ r ^ 2 * Real.exp (-2 * LL r)
    have := M ⟨i0.trans l,u.trans i2⟩ ⟨by positivity,i2⟩ u
    --> this : LL r ≤ LL ((↑i + 1) * dh)
    simp only [neg_mul]; /-> ⊢ (↑i * dh) ^ 2 * Real.exp (-(2 * LL ((↑i + 1) * dh))) ≤ r ^ 2 * Real.exp (-(2 * LL r)) -/ gcongr
  have e r : r^2*((dl a r-1209200000)*Real.exp (-2*LL r))=r^2*dl a r*Real.exp (-2*LL r)-1209200000*(r^2*Real.exp (-2*LL r)) := by ring
  simp only [e]
  --> ⊢ ∫ (r : ℝ) in 0..↑bn * bh, r ^ 2 * dl a r * Real.exp (-2 * LL r) - 1209200000 * (r ^ 2 * Real.exp (-2 * LL r)) < 0
  rw [intervalIntegral.integral_sub (Continuous.intervalIntegrable (by fun_prop) _ _) (Continuous.intervalIntegrable (by fun_prop) _ _),intervalIntegral.integral_const_mul]
  --> ⊢ (∫ (x : ℝ) in 0..↑bn * bh, x ^ 2 * dl a x * Real.exp (-2 * LL x)) - 1209200000 * ∫ (x : ℝ) in 0..↑bn * bh, x ^ 2 * Real.exp (-2 * LL x) < 0
  linarith
end
end

-- Module Fin1
section
noncomputable section
open QM MeasureTheory Finset Numerics
def vr : Fin 5 → ℝ := ![0,-mu/1836.15267,0,0,mu/3670.48297]
def cr (f : Config 5 → ℝ) (x : Config 5) := ∑ k, nv (x 4-x 1) k*DD vr f x k
lemma kin_mul {h : ℝ → ℝ} {d} {f : Config 5 → ℝ} (hf : Test f) {x : Config 5} (n : x 4 ≠ x 1) (hd : HasDerivAt h d ‖x 4-x 1‖) :
    kinetic particles.mass (fun x => h ‖x 4-x 1‖*f x) x=h ‖x 4-x 1‖^2*kinetic particles.mass f x+(2*h ‖x 4-x 1‖*d*f x*cr f x+d^2*f x^2)/(2*mu) := by
  have n' := sub_ne_zero.2 n
  --> n' : x 4 - x 1 ≠ 0
  have d0 : DifferentiableAt ℝ (fun y : Space => ‖y‖) (x 4-x 1) := differentiableAt_id.norm ℝ n'
  have d1 : HasFDerivAt (fun x : Config 5 => ‖x 4-x 1‖) _ x := d0.hasFDerivAt.comp x ((hasFDerivAt_apply (𝕜 := ℝ) 4 x).fun_sub (hasFDerivAt_apply 1 x))
  --> d1 : HasFDerivAt (fun x => ‖x 4 - x 1‖) (fderiv ℝ (fun y => ‖y‖) (x 4 - x 1) ∘SL (ContinuousLinearMap.proj 4 - ContinuousLinearMap.proj 1)) x
  have d2 : DifferentiableAt ℝ (fun x : Config 5 => h ‖x 4-x 1‖) x := hd.differentiableAt.comp x d1.differentiableAt
  have p i k : pd (unitOf i k) (fun x : Config 5 => ‖x 4-x 1‖) x = ![0,-1,0,0,1] i*nv (x 4-x 1) k := by
    rw [pd_of_hasFDerivAt d1]
    --> ⊢ (fderiv ℝ (fun y => ‖y‖) (x 4 - x 1) ∘SL (ContinuousLinearMap.proj 4 - ContinuousLinearMap.proj 1)) (unitOf i k) = …
    have := pd_norm k n'
    --> this : pd (unit k) (fun y => ‖y - 0‖) (x 4 - x 1) = ((x 4 - x 1).ofLp k - WithLp.ofLp 0 k) / ‖x 4 - x 1 - 0‖
    simp [pd] at this
    --> this : (fderiv ℝ (fun y => ‖y‖) (x 4 - x 1)) (unit k) = ((x 4).ofLp k - (x 1).ofLp k) / ‖x 4 - x 1‖
    fin_cases i <;> simp [unitOf,this,nv]
  have e := nv_sq n'
  --> e : nv (x 4 - x 1) 0 ^ 2 + nv (x 4 - x 1) 1 ^ 2 + nv (x 4 - x 1) 2 ^ 2 = 1
  simp only [kinetic_eq,gradSqOf,pd_mul d2 (hf.smooth.differentiable (by simp) x),pd_comp (f := fun x : Config 5 => ‖x 4-x 1‖) hd d1.differentiableAt,p]
  --> ⊢ ∑ x_1, (∑ x_2, (d * (![0, -1, 0, 0, 1] x_1 * nv (x 4 - x 1) x_2) * f x + h ‖x 4 - x 1‖ * pd (unitOf x_1 x_2) f x) ^ 2) / (2 * particles.mass x_1) = h ‖x 4 - x 1‖ ^ 2 * ∑ i, (∑ k, pd (unitOf i k) f x ^ 2) / (2 * particles.mass i) + …
  simp [cr,DD,vr,mu,mass_eq,ms,Fin.sum_univ_five,Fin.sum_univ_three]
  linear_combination d^2*f x^2/(2*(1836.15267*3670.48297/5506.63564))*e
set_option maxHeartbeats 2000000 in
lemma contact (h1 : Cert.Facts) (h2 : Rest.Facts) (h3 : Ode.Facts) (h4 : Up.Facts) {F P d C} (sd : Slow d) (p : Pack F P d WW mu C (bn*bh)) :
    ∀ᶠ f in nearGround particles, mean (fun x => d ‖x 4-x 1‖) f ≤ C+2 := by
  obtain ⟨tF,sP,Fp,⟨K1,k1⟩,⟨K2,k2⟩,su,der,ineq⟩ := p
  --> tF : Tempered F;  sP : Slow P;  Fp : ∀ (r : ℝ), 0 ≤ F r;  su : ∀ (r : ℝ), ↑bn * bh ≤ r → F r = 0
  --> der : ∀ r > 0, HasDerivAt F (-2 * P r) r
  --> ineq : ∀ (A : Space) (u : Space → ℝ), Test u → 0 ≤ ∫ (y : Space), F ‖y - A‖ * (gradSq u y + (WW ‖y - A‖ - 2 * mu / ‖y - A‖) * u y ^ 2) - 2 * P ‖y - A‖ * u y * ∑ k, nv (y - A) k * pd (unit k) u y + (C - d ‖y - A‖) * u y ^ 2
  --> K1 : ℝ;  k1 : ∀ (r : ℝ), |F r| ≤ K1;  K2 : ℝ;  k2 : ∀ (r : ℝ), |P r| ≤ K2
  have m0 := mu_pos
  --> m0 : 0 < mu
  obtain ⟨K,K0,hK⟩ : ∃ K>0, ∀ r, 1+P r^2 ≤ K-F r := ⟨|K1|+K2^2+1,by positivity,fun r => by
    --> r : ℝ  ⊢ 1 + P r ^ 2 ≤ |K1| + K2 ^ 2 + 1 - F r
    have := pow_le_pow_left₀ (abs_nonneg _) (k2 r) 2
    --> this : |P r| ^ 2 ≤ K2 ^ 2
    linarith [sq_abs (P r),k1 r,le_abs_self K1,le_abs_self (F r)]⟩
  have hK1 r : 1 ≤ K-F r := by linarith [hK r,sq_nonneg (P r)]
  refine eventually_nearGround.2 ⟨1/(2*mu*K),by positivity,fun f st en => ?_⟩
  --> f : (Fin 5 → Space) → ℝ;  st : particles.IsState f
  --> en : particles.energy f ≤ particles.groundEnergy + 1 / (2 * mu * K)
  have hf : Test f := ⟨st.1,st.2.1⟩
  have wV := reg.weight
  --> wV : Weight particles.potential
  have sW := WW_slow
  --> sW : Slow WW
  have sF := tF.slow
  --> sF : Slow F
  have th : Tempered fun x : Config 5 => √(K-F ‖x 4-x 1‖) := Tempered.sqrt (by fun_prop) one_pos fun _ => hK1 _
  obtain ⟨g,eg⟩ : ∃ g, g=fun x : Config 5 => √(K-F ‖x 4-x 1‖)*f x := ⟨_,rfl⟩
  have tg : Trial g := by
    have {t : Config 5 → ℝ} (ht : Tempered t) : Trial fun x => t x*f x := by fun_prop
    exact eg ▸ this th
  have A := (reg.le_groundEnergy_iff.1 le_rfl).admits wV (adm tg)
  --> A : particles.groundEnergy * ∫ (x : Config 5), g x ^ 2 ≤ particles.energy g
  have eu := energy_up h4
  --> eu : particles.groundEnergy < EU
  generalize particles.groundEnergy=E at *
  --> E : ℝ;  en : particles.energy f ≤ E + 1 / (2 * mu * K)
  --> A : E * ∫ (x : Config 5), g x ^ 2 ≤ particles.energy g;  eu : E < EU
  have B := rest_all h1 h2 h3.1.1 hf (e := fun r => -E-WW r/(2*mu)) sF (by fun_prop) Fp su fun j hj r l u => by linarith [(ode_bin h3 j hj r l u).2]
  --> B : 0 ≤ ∫ (x : Config 5), F ‖x 4 - x 1‖ * (rest f x + (-E - WW ‖x 4 - x 1‖ / (2 * mu)) * f x ^ 2)
  have v : vr 4-vr 1=1 := by simp [vr,mu]; /-> ⊢ 1836.15267 * 3670.48297 / 5506.63564 / 3670.48297 - -(1836.15267 * 3670.48297 / 5506.63564) / 1836.15267 = 1 -/ norm_num
  let Z (x : Config 5) := F ‖x 4-x 1‖*(kr f x+(WW ‖x 4-x 1‖-2*mu/‖x 4-x 1‖)*f x^2)-2*P ‖x 4-x 1‖*f x*cr f x+(C-d ‖x 4-x 1‖)*f x^2
  have D : 0 ≤ ∫ x, Z x := lift_pos v (.of_forall fun x => by
    --> x : Config 5  ⊢ 0 ≤ ∫ (y : Space), Z (x + (sh vr) y)
    have := ineq (x 1-x 4) _ (sh_test v hf x)
    --> this : 0 ≤ ∫ (y : Space), F ‖y - (x 1 - x 4)‖ * (gradSq (fun y => f (x + (sh vr) y)) y + (WW ‖y - (x 1 - x 4)‖ - 2 * mu / ‖y - (x 1 - x 4)‖) * f (x + (sh vr) y) ^ 2) - 2 * P ‖y - (x 1 - x 4)‖ * f (x + (sh vr) y) * ∑ k, nv (y - (x 1 - x 4)) k * pd (unit k) (fun y => f (x + (sh vr) y)) y + (C - d ‖y - (x 1 - x 4)‖) * f (x + (sh vr) y) ^ 2
    simp only [gradSq,sh_pd vr hf] at this
    --> this : 0 ≤ ∫ (y : Space), F ‖y - (x 1 - x 4)‖ * (∑ x_1, DD vr f (x + (sh vr) y) x_1 ^ 2 + …) - … * ∑ x_1, nv (y - (x 1 - x 4)) x_1 * DD vr f (x + (sh vr) y) x_1 + …
    simp only [Z,cr,sh_sub,v,one_smul]
    --> ⊢ 0 ≤ ∫ (y : Space), F ‖y - (x 1 - x 4)‖ * (kr f (x + (sh vr) y) + (WW ‖y - (x 1 - x 4)‖ - 2 * mu / ‖y - (x 1 - x 4)‖) * f (x + (sh vr) y) ^ 2) - 2 * P ‖y - (x 1 - x 4)‖ * f (x + (sh vr) y) * ∑ x_1, nv (y - (x 1 - x 4)) x_1 * DD vr f (x + (sh vr) y) x_1 + (C - d ‖y - (x 1 - x 4)‖) * f (x + (sh vr) y) ^ 2
    exact this)
  have iZ : Integrable Z := by unfold Z kr cr DD; /-> ⊢ Integrable (fun x => F ‖x 4 - x 1‖ * (∑ k, (∑ i, ![0, -mu / 1836.15267, 0, 0, mu / 3670.48297] i * pd (unitOf i k) f x) ^ 2 + (WW ‖x 4 - x 1‖ - 2 * mu / ‖x 4 - x 1‖) * f x ^ 2) - 2 * P ‖x 4 - x 1‖ * f x * ∑ k, nv (x 4 - x 1) k * ∑ i, vr i * pd (unitOf i k) f x + (C - d ‖x 4 - x 1‖) * f x ^ 2) volume -/ fun_prop
  have iB := rest_int (w := fun x => F ‖x 4-x 1‖) (e := fun x => -E-WW ‖x 4-x 1‖/(2*mu)) hf (by fun_prop) (by fun_prop)
  --> iB : Integrable (fun x => F ‖x 4 - x 1‖ * (rest f x + (-E - WW ‖x 4 - x 1‖ / (2 * mu)) * f x ^ 2)) volume
  let Q (g : Config 5 → ℝ) x := kinetic particles.mass g x+particles.potential x*g x^2-E*g x^2
  have q {g} (t : Trial g) : Integrable (Q g) ∧ ∫ x, Q g x=particles.energy g-E*∫ x, g x^2 := by
    refine ⟨by simp only [Q,kinetic_eq]; fun_prop,?_⟩
    --> ⊢ ∫ (x : Fin 5 → Space), Q g x = particles.energy g - E * ∫ (x : Config 5), g x ^ 2
    unfold Q; rw [integral_sub (by simp only [kinetic_eq]; fun_prop) (by fun_prop),integral_const_mul]; /-> ⊢ (∫ (a : Fin 5 → Space), kinetic particles.mass g a + particles.potential a * g a ^ 2) - E * ∫ (a : Fin 5 → Space), g a ^ 2 = … -/ rfl
  have i1 : Integrable fun x => d ‖x 4-x 1‖*f x^2 := by fun_prop
  have i2 : Integrable fun x => (C+1)*f x^2 := by fun_prop
  have i3 := (((q tg).1).fun_add iB).const_mul (2*mu)
  --> i3 : Integrable (fun x => 2 * mu * (Q g x + F ‖x 4 - x 1‖ * (rest f x + (-E - WW ‖x 4 - x 1‖ / (2 * mu)) * f x ^ 2))) volume
  have i4 := (q hf.trial).1.const_mul (2*mu*K)
  --> i4 : Integrable (fun x => 2 * mu * K * Q f x) volume
  have T := integral_mono_ae (i3.fun_add (iZ.fun_add i1)) (i4.fun_add i2) (by
    --> ⊢ (fun i => 2 * mu * (Q g i + F ‖i 4 - i 1‖ * (rest f i + (-E - WW ‖i 4 - i 1‖ / (2 * mu)) * f i ^ 2)) + (Z i + d ‖i 4 - i 1‖ * f i ^ 2)) ≤ᵐ[volume] fun i => 2 * mu * K * Q f i + (C + 1) * f i ^ 2
    filter_upwards [ae_distinct] with x hx
    --> x : Fin 5 → Space;  hx : ∀ (i j : Fin 5), i ≠ j → x i ≠ x j
    --> ⊢ 2 * mu * (Q g x + F ‖x 4 - x 1‖ * (rest f x + (-E - WW ‖x 4 - x 1‖ / (2 * mu)) * f x ^ 2)) + (Z x + d ‖x 4 - x 1‖ * f x ^ 2) ≤ 2 * mu * K * Q f x + (C + 1) * f x ^ 2
    have n := hx 4 1 (by decide)
    --> n : x 4 ≠ x 1
    have ps := one_pos.trans_le (hK1 ‖x 4-x 1‖)
    --> ps : 0 < K - F ‖x 4 - x 1‖
    simp only [Q,Z,rest,eg]
    rw [kin_mul hf n (((der _ (norm_pos_iff.2 (sub_ne_zero.2 n))).const_sub K).sqrt ps.ne')]
    simp only [div_eq_mul_inv _ ‖_‖]
    generalize ‖x 4-x 1‖=r at *
    --> r : ℝ;  ps : 0 < K - F r  ⊢ (long)
    have s0 := Real.sqrt_pos.2 ps
    --> s0 : 0 < √(K - F r)  ⊢ (long)
    have s2 := Real.sq_sqrt ps.le
    --> s2 : √(K - F r) ^ 2 = K - F r  ⊢ (long)
    generalize √(K-F r)=s at *
    --> s : ℝ;  s0 : 0 < s;  s2 : s ^ 2 = K - F r  ⊢ (long)
    have l : P r^2/s^2 ≤ 1 := (div_le_one (by positivity)).2 (by linarith [hK r])
    rw [show F r=K-s^2 by linarith]
    generalize r⁻¹=w
    --> w : ℝ  ⊢ (long)
    linear_combination (norm := skip) f x^2*l
    apply le_of_eq; field_simp; ring)
  --> T : ∫ (x : Fin 5 → Space), 2 * mu * (Q g x + F ‖x 4 - x 1‖ * (rest f x + (-E - WW ‖x 4 - x 1‖ / (2 * mu)) * f x ^ 2)) + (Z x + d ‖x 4 - x 1‖ * f x ^ 2) ≤ ∫ (x : Fin 5 → Space), 2 * mu * K * Q f x + (C + 1) * f x ^ 2
  rw [integral_add i3 (iZ.fun_add i1),integral_add iZ i1,integral_add i4 i2,integral_const_mul,integral_const_mul,integral_const_mul,integral_add (q tg).1 iB,(q tg).2,(q hf.trial).2,st.2.2.2] at T
  --> T : 2 * mu * ((particles.energy g - E * ∫ (x : Config 5), g x ^ 2) + ∫ (a : Fin 5 → Space), F ‖a 4 - a 1‖ * (rest f a + (-E - WW ‖a 4 - a 1‖ / (2 * mu)) * f a ^ 2)) + ((∫ (a : Config 5), Z a) + ∫ (a : Config 5), d ‖a 4 - a 1‖ * f a ^ 2) ≤ 2 * mu * K * (particles.energy f - E * 1) + (C + 1) * 1
  have en' := (le_div_iff₀ (by positivity)).1 (sub_le_iff_le_add'.2 en)
  --> en' : (particles.energy f - E) * (2 * mu * K) ≤ 1
  have := mul_nonneg m0.le (add_nonneg (sub_nonneg.2 A) B)
  --> this : 0 ≤ mu * ((particles.energy g - E * ∫ (x : Config 5), g x ^ 2) + ∫ (x : Config 5), F ‖x 4 - x 1‖ * (rest f x + (-E - WW ‖x 4 - x 1‖ / (2 * mu)) * f x ^ 2))
  unfold mean; /-> ⊢ ∫ (x : Fin 5 → Space), (fun x => d ‖x 4 - x 1‖) x * f x ^ 2 ≤ C + 2 -/ linarith
open Filter in
lemma final (h1 : Cert.Facts) (h2 : Rest.Facts) (h3 : Ode.Facts) (h4 : Up.Facts) : quantity ∈ Set.Icc 0 (1209200000+2) := by
  have key {f : ℝ → ℝ} {b} (h : ∀ᶠ a in atTop, f a ∈ Set.Icc 0 b) : limsup f atTop ∈ Set.Icc 0 b :=
    ⟨le_limsup_of_frequently_le (h.mono fun _ h => h.1).frequently (isBoundedUnder_of_eventually_le (h.mono fun _ h => h.2)),limsup_le_of_le (isCoboundedUnder_le_of_eventually_le _ (h.mono fun _ h => h.1)) (h.mono fun _ h => h.2)⟩
  apply key
  --> ⊢ ∀ᶠ (a : ℝ) in atTop, particles.groundValue (mean fun x => √(a / Real.pi) ^ 3 * Real.exp (-a * ‖x 1 - x 4‖ ^ 2)) ∈ Set.Icc 0 (1209200000 + 2)
  have t : Tendsto (fun a => √(a/Real.pi)^3) atTop atTop := (tendsto_pow_atTop (by norm_num)).comp (Real.tendsto_sqrt_atTop.comp (tendsto_id.atTop_div_const Real.pi_pos))
  filter_upwards [eventually_gt_atTop 0,t.eventually_gt_atTop 1209200000] with a ha hb
  --> a : ℝ;  ha : 0 < a;  hb : 1209200000 < √(a / Real.pi) ^ 3
  obtain ⟨F,P,p⟩ := ode_pack h3 ha (by simpa [dl] using hb)
  --> F P : ℝ → ℝ;  p : Pack F P (dl a) WW mu 1209200000 (↑bn * bh)
  refine reg.groundValue_mem ((contact h1 h2 h3 h4 (dl_slow ha) p).mono fun f h => ⟨integral_nonneg fun x => by positivity,?_⟩)
  --> f : (Fin 5 → Space) → ℝ;  h : mean (fun x => dl a ‖x 4 - x 1‖) f ≤ 1209200000 + 2
  --> ⊢ mean (fun x => √(a / Real.pi) ^ 3 * Real.exp (-a * ‖x 1 - x 4‖ ^ 2)) f ≤ 1209200000 + 2
  simpa only [dl,norm_sub_rev] using h
end
end

-- Module Main
theorem Facts.Cert (h : _root_.Facts) : Cert.Facts :=
  ⟨h.1, h.2.1, h.2.2.1, h.2.2.2.1, h.2.2.2.2.1, trivial⟩
theorem Facts.Up (h : _root_.Facts) : Up.Facts :=
  ⟨h.2.2.2.2.2.1, h.2.2.2.2.2.2.1, h.2.2.2.2.2.2.2.1, trivial⟩
theorem Facts.Rest (h : _root_.Facts) : Rest.Facts := …  -- left out, as it's much like another proof
theorem Facts.Ode (h : _root_.Facts) : Ode.Facts := …  -- left out, as it's much like another proof
section
theorem main : Facts → Claim (0) ∧ ¬Claim (1209200003) := fun h => by
  --> ⊢ Claim 0 ∧ ¬Claim 1209200003
  have k := final h.Cert h.Rest h.Ode h.Up
  --> k : quantity ∈ Set.Icc 0 (1209200000 + 2)
  exact ⟨k.1, by unfold Claim; /-> ⊢ ¬1209200003 ≤ quantity -/ linarith [k.2]⟩
end
```
